# Two electrons in a square box: bounds proved in Lean

## Problem

I want a rigorous lower bound on the ground-state energy of two electrons in a flat, square quantum dot with hard walls and a side of 10. In the semiconductor's effective atomic units, H = -(∇₁² + ∇₂²)/2 + 1/r₁₂, and the wavefunction vanishes when either electron reaches a wall. In gallium arsenide the side is about 100 nm. In a much smaller box the electrons share one orbital, and in a much larger one they sit in opposite corners, as a Wigner molecule. This one lies in between. The known value, from my own variational calculation, is 0.51522708.

For this problem, please use the intermediate Hamiltonians of Weinstein, Aronszajn, Bazley and Fox, or Löwdin's inner projection, and give the tightest bound that this approach can give.

## Result

The exact value is between 0.51522708046611381089302032840417235432633708 and 0.51522708046611381089302032840417235432645955. The bounds differ by 2.4e-40 of the upper one. The known value quoted above is only approximate. The proof may go beyond the method asked for, which alone could give a much weaker bound.

## The claim in Lean 4

```lean
import Mathlib

open MeasureTheory

abbrev Space := EuclideanSpace ℝ (Fin 2)

/-- The length of the box. -/
noncomputable def length : ℝ := 10

/-- The width of the box. -/
noncomputable def width : ℝ := 10

/-- The inside of the box. -/
def region : Set Space :=
  {r | r 0 ∈ Set.Ioo 0 length ∧ r 1 ∈ Set.Ioo 0 width}

/-- The Coulomb energy of electrons at `x`. -/
noncomputable def potential {N : ℕ} (x : Fin N → Space) : ℝ :=
  ∑ i, ∑ j ∈ Finset.Iio i, 1 / ‖x i - x j‖

noncomputable def kinetic {N : ℕ} (ψ : (Fin N → Space) → ℝ) (x : Fin N → Space) : ℝ :=
  ∑ i, ∑ k, fderiv ℝ ψ x (Pi.single i (EuclideanSpace.single k 1)) ^ 2 / 2

/-- Every state of two electrons in `region`, with opposite spins, has energy at least `bound`. -/
def Claim (bound : ℝ) : Prop :=
  ∀ ψ : (Fin 2 → Space) → ℝ, ContDiff ℝ (⊤ : ℕ∞) ψ → HasCompactSupport ψ →
    (∀ x ∈ tsupport ψ, ∀ i, x i ∈ region) →
    bound * ∫ x, ψ x ^ 2 ≤ ∫ x, (kinetic ψ x + potential x * ψ x ^ 2)
```

## Numerical facts

These assertions were checked in ball arithmetic. The proof assumes them, as the proposition `Facts` about exact real numbers, with their definitions in the namespace `Numerics`. A body of `...` stands for an array in the certificate.

```python
# Written by solver/run.sh. solver/README.md explains it.
bits = 768
boxLength = real(10)
boxWidth = real(10)
lowerBound = real(0.51522708046611381089302032840417235432633708)
upperBound = real(0.51522708046611381089302032840417235432645955)
energy = real(0.51522708046611381089302032840417235432645953656)  # Where the Weinstein-Aronszajn matrix is evaluated.
ceiling = real(0.592176264)  # At most m free modes lie below this.
share = real(0.1299417)  # The part of the kinetic energy that pays for the error of the flux.
eta = real(0.00000000000000000000000000000000000000012244)
tolerance = real(0.000000000000000000000000000000000000000000000000001)
slack = real(0.0000000000000000000000000000000000000000000001)

def count(i: Nat) -> Nat: ...
def size(g: Nat, s: Nat) -> Nat: ...
def widest(g: Nat) -> Nat: ...
def holes(s: Nat) -> Nat: ...
def power(s: Nat, i: Nat) -> Real: ...
def node(h: Nat, s: Nat, i: Nat) -> Real: ...
def byte0(p: Nat) -> Nat: ...
def byte1(p: Nat) -> Nat: ...
def byte2(p: Nat) -> Nat: ...
def byte3(p: Nat) -> Nat: ...
def middle(p: Nat) -> Nat: ...
def highest(p: Nat) -> Nat: ...
def start(f: Nat, c: Nat) -> Nat: ...
def offset(f: Nat) -> Nat: ...
def scale(g: Nat, h: Nat, s: Nat, i: Nat) -> Nat: ...
def generatorPart(h: Nat, g: Nat, s: Nat, i: Nat, t: Nat) -> Real: ...
def columns(g: Nat, s: Nat, j: Nat) -> Nat: ...
def column(g: Nat, s: Nat, j: Nat, t: Nat) -> Nat: ...
def faces(g: Nat) -> Nat: ...
def slab(c: Nat, d: Nat) -> Nat: ...
def slabs(g: Nat, s: Nat) -> Nat: ...
def drainPart(h: Nat, d: Nat, r: Nat, i: Nat, t: Nat) -> Real: ...
def faceStart(f: Nat, h: Nat) -> Nat: ...
def faceShift(f: Nat, h: Nat) -> Nat: ...
def faceLine(h: Nat, d: Nat) -> Nat: ...
def faceKind(h: Nat, d: Nat) -> Nat: ...
def which(c: Nat, d: Nat) -> Nat: ...
def orientation(f: Nat, c: Nat, d: Nat) -> Real: ...
def keep(h: Nat, c: Nat, d: Nat) -> Nat: ...
def hull(c: Nat, d: Nat, x: Nat, y: Nat, z: Nat) -> Nat: ...
def base(c: Nat) -> Nat: ...
def sign(f: Nat, c: Nat) -> Real: ...
def terms(c: Nat) -> Nat: ...
def degree(c: Nat) -> Nat: ...
def rootPart(c: Nat, e: Nat, t: Nat) -> Real: ...
def valuePart(c: Nat, q: Nat, f: Nat, g: Nat, t: Nat) -> Real: ...

m = count(0)  # The number of trial functions.
cells = count(1)
most = count(2)

# Each field is a sum of coefficients times z0^a(c,0,i) z1^a(c,1,j) z2^a(c,2,k) z3^a(c,3,l).
def line(c: Nat, d: Nat) -> Nat:
    return 0 if d == 0 else (1 if c % 3 == 0 else 2) if d == 1 else d + 1
def n(f: Nat, c: Nat, d: Nat) -> Nat:
    return size(min(f, 1), line(c, d))
@table(cells, 4, most)
def a(c: Nat, d: Nat, i: Nat) -> Real:
    return max(power(line(c, d), i), -1 if line(c, d) == 2 else 0)
@table(cells, 4, most)
def rate(c: Nat, d: Nat, i: Nat) -> Real:
    return real(d) + 1 + a(c, d, i)
def shift(q: Nat, d: Nat) -> Real:
    return 0 if 8 <= q or d < q % 4 else -1 if q < 4 else 1
@table(cells, 10, 4, most)
def expo(c: Nat, q: Nat, d: Nat, i: Nat) -> Real:
    return a(c, d, i) if q == 9 else max(a(c, d, i) + shift(q, d), 0)
@table(cells, 9, 4, most)
def unbounded(c: Nat, q: Nat, d: Nat, i: Nat) -> Nat:
    return 0 if 0 <= a(c, d, i) + shift(q, d) else 1
def across(d: Nat, c: Nat) -> Nat:
    return (453120 if d == 0 else 534201 if d == 1 else 123450 if d == 2 else 543210) // 10 ** c % 10
def kappa(c: Nat, d: Nat) -> Real:
    return 1 / (boxLength if ((12 if c % 3 == 0 else 10 if c % 3 == 1 else 9) // 2 ** d + c // 3) % 2 == 0 else boxWidth) ** 2

# The triangular factor of the Cauchy matrix of integrals in one coordinate.
def cauchy(c: Nat, d: Nat, p: Nat, q: Nat, s: Real, k: Nat, i: Nat) -> Real:
    w = real(d) + 1 + s
    return sqrt(expo(c, p, d, k) + expo(c, q, d, k) + w) / (expo(c, p, d, i) + expo(c, q, d, k) + w) * prod((expo(c, p, d, i) - expo(c, p, d, t)) / (expo(c, p, d, i) + expo(c, q, d, t) + w) for t in range(k))

# This is x. The checker is left with a wider ball, whose midpoint is shorter and so quicker to multiply.
@table(2, cells, 5)
def huge(h: Nat, c: Nat, d: Nat) -> Real:
    return 0 if 768 <= keep(h, c, d) else real(2) ** (768 - keep(h, c, d))
def trim(x: Real, h: Nat, c: Nat, d: Nat) -> Real:
    return x + huge(h, c, d) - huge(h, c, d)

# Unpacking the data.
@table(256)
def tiny(e: Nat) -> Real:
    return 1 / real(2) ** e
def number(p: Nat) -> Real:
    z = byte0(p) + 256 * (byte1(p) + 256 * (byte2(p) + 256 * (byte3(p) + 256 * middle(p))))
    x = real(z // 2 + z % 2) if highest(p) == 0 else real(z // 2 + z % 2) + real(highest(p)) * 2 ** 63
    return x if z % 2 == 0 else -x
def coefficient(f: Nat, c: Nat, i: Nat, j: Nat, k: Nat, l: Nat) -> Real:
    def cost(h: Nat) -> Nat:
        return scale(min(f, 1), h, 0, i) + scale(min(f, 1), h, line(c, 1), j) + scale(min(f, 1), h, 3, k) + scale(min(f, 1), h, 4, l)
    return number(start(f, c) + ((i * n(f, c, 1) + j) * n(f, c, 2) + k) * n(f, c, 3) + l) * tiny((max(max(cost(0), cost(1)), max(cost(2), cost(3))) - offset(f)) // 16)
@table(3, 5, most, most)
def muntz(h: Nat, s: Nat, k: Nat, b: Nat) -> Real:
    x = node(h, s, k)
    return 0 if b < k or x == 0 or node(h, s, b) == 0 else sqrt(2 * node(h, s, b)) * 2 * x / (x + node(h, s, b)) * prod(1 if t == k else (x + node(h, s, t)) / (x - node(h, s, t)) for t in range(b + 1))
@table(5, most, most)
def bubble(s: Nat, k: Nat, b: Nat) -> Real:
    x = node(0, s, b)
    y = sum(node(0, s, t) for t in range(b))
    return (1 if s == 2 and k == holes(s) and k == b else 0) if b == 0 or x == 0 else sqrt(y / (x + y)) * (muntz(0, s, k, b) - sum(sqrt(x * node(0, s, t)) * muntz(0, s, k, t) for t in range(b)) / y)
def basis(s: Nat, k: Nat, b: Nat) -> Real:
    return (1 if b == 0 else 0) - sum(bubble(s, t + 1, b) for t in range(b)) if k == 0 else bubble(s, k, b)
@table(3, 2, 5, most)
def generator(h: Nat, g: Nat, s: Nat, i: Nat) -> Real:
    return sum(generatorPart(h, g, s, i, t) * tiny(50) ** t for t in range(20))
@table(2, 5, most, most)
def down(g: Nat, s: Nat, j: Nat, t: Nat) -> Real:
    i = column(g, s, j, t)
    return 1 if power(s, i) - 2 == power(s, j) else generator(0, g, s, j) * generator(1, g, s, i) / (power(s, i) - 2 - power(s, j))
@table(cells, 4, most, most)
def slope(c: Nat, d: Nat, i: Nat, j: Nat) -> Real:
    return kappa(c, d) * (a(c, d, i) + 2 - (0 if d == 0 else a(c, d - 1, j)))
@table(2, cells, 4, most)
def kick(g: Nat, c: Nat, d: Nat, i: Nat) -> Real:
    return kappa(c, d) * generator(0, g, line(c, d), i)
@table(2, 5, most)
def profile(g: Nat, s: Nat, i: Nat) -> Real:
    return generator(2, g, s, i) + (1 - sum(generator(2, g, s, t) for t in range(size(g, s))) if i == 0 else 0)
@table(cells, 3, count(3), most)
def drain(h: Nat, d: Nat, r: Nat, i: Nat) -> Real:
    return sum(drainPart(h, d, r, i, t) * tiny(50) ** t for t in range(14))
# A guess at where a fibre of field q ends in zeros.
def reach(q: Nat, f: Nat, c: Nat, d: Nat, x: Nat, y: Nat, z: Nat) -> Nat:
    return hull(c, d, x, y, z) if f == 0 and (q < 4 or q == 8) else most
def edge(f: Nat, h: Nat, d: Nat) -> Nat:
    return size(min(f, 1), faceLine(h, d))
@table(faces(0), widest(0), widest(0), widest(0))
def face3_0(h: Nat, x: Nat, y: Nat, z: Nat) -> Real:
    return number(faceStart(0, h) + (x * edge(0, h, 1) + y) * edge(0, h, 2) + z) * tiny(faceShift(0, h)) if x < edge(0, h, 0) and y < edge(0, h, 1) and z < edge(0, h, 2) else 0
@table(m - 1, faces(1), widest(1), widest(1), widest(1))
def face3_1(f: Nat, h: Nat, x: Nat, y: Nat, z: Nat) -> Real:
    return number(faceStart(f + 1, h) + (x * edge(f + 1, h, 1) + y) * edge(f + 1, h, 2) + z) * tiny(faceShift(f + 1, h)) if x < edge(f + 1, h, 0) and y < edge(f + 1, h, 1) and z < edge(f + 1, h, 2) else 0
@table(faces(0), widest(0), widest(0), widest(0))
def face2_0(h: Nat, x: Nat, y: Nat, z: Nat) -> Real:
    return sum(muntz(faceKind(h, 0), faceLine(h, 0), x, x + t) * face3_0(h, x + t, y, z) for t in range(edge(0, h, 0) - x)) if x < edge(0, h, 0) and y < edge(0, h, 1) and z < edge(0, h, 2) else 0
@table(m - 1, faces(1), widest(1), widest(1), widest(1))
def face2_1(f: Nat, h: Nat, x: Nat, y: Nat, z: Nat) -> Real:
    return sum(muntz(faceKind(h, 0), faceLine(h, 0), x, x + t) * face3_1(f, h, x + t, y, z) for t in range(edge(f + 1, h, 0) - x)) if x < edge(f + 1, h, 0) and y < edge(f + 1, h, 1) and z < edge(f + 1, h, 2) else 0
@table(faces(0), widest(0), widest(0), widest(0))
def face1_0(h: Nat, x: Nat, y: Nat, z: Nat) -> Real:
    return sum(muntz(faceKind(h, 1), faceLine(h, 1), y, y + t) * face2_0(h, x, y + t, z) for t in range(edge(0, h, 1) - y)) if x < edge(0, h, 0) and y < edge(0, h, 1) and z < edge(0, h, 2) else 0
@table(m - 1, faces(1), widest(1), widest(1), widest(1))
def face1_1(f: Nat, h: Nat, x: Nat, y: Nat, z: Nat) -> Real:
    return sum(muntz(faceKind(h, 1), faceLine(h, 1), y, y + t) * face2_1(f, h, x, y + t, z) for t in range(edge(f + 1, h, 1) - y)) if x < edge(f + 1, h, 0) and y < edge(f + 1, h, 1) and z < edge(f + 1, h, 2) else 0
@table(faces(0), widest(0), widest(0), widest(0))
def face_0(h: Nat, x: Nat, y: Nat, z: Nat) -> Real:
    return sum(muntz(faceKind(h, 2), faceLine(h, 2), z, z + t) * face1_0(h, x, y, z + t) for t in range(edge(0, h, 2) - z)) if x < edge(0, h, 0) and y < edge(0, h, 1) and z < edge(0, h, 2) else 0
@table(m - 1, faces(1), widest(1), widest(1), widest(1))
def face_1(f: Nat, h: Nat, x: Nat, y: Nat, z: Nat) -> Real:
    return sum(muntz(faceKind(h, 2), faceLine(h, 2), z, z + t) * face1_1(f, h, x, y, z + t) for t in range(edge(f + 1, h, 2) - z)) if x < edge(f + 1, h, 0) and y < edge(f + 1, h, 1) and z < edge(f + 1, h, 2) else 0
def face(f: Nat, h: Nat, x: Nat, y: Nat, z: Nat) -> Real:
    return face_0(h, x, y, z) if f == 0 else face_1(f - 1, h, x, y, z)

# The trial functions are continuous and vanish on the walls, and their fluxes are conserved.
assert 0 < m and all(0 < size(g, s) for g in range(2) for s in range(5))
assert all(base(c) < cells and base(c) % 3 == c % 3 for c in range(6))
assert all(sign(f, c) * coefficient(f, base(c), 0, j, k, l) == (0 if across(0, c) == c else sign(f, across(0, c))) * coefficient(f, base(across(0, c)), 0, j, k, l) for f in range(m) for c in range(6) for j in range(n(f, base(c), 1)) for k in range(n(f, base(c), 2)) for l in range(n(f, base(c), 3)))
assert all(sign(f, c) * coefficient(f, base(c), i, 0, k, l) == (0 if across(1, c) == c else sign(f, across(1, c))) * coefficient(f, base(across(1, c)), i, 0, k, l) for f in range(m) for c in range(6) for i in range(n(f, base(c), 0)) for k in range(n(f, base(c), 2)) for l in range(n(f, base(c), 3)))
assert all(sign(f, c) * coefficient(f, base(c), i, j, 0, l) == (0 if across(2, c) == c else sign(f, across(2, c))) * coefficient(f, base(across(2, c)), i, j, 0, l) for f in range(m) for c in range(6) for i in range(n(f, base(c), 0)) for j in range(n(f, base(c), 1)) for l in range(n(f, base(c), 3)))
assert all(d != 3 and across(d, c) == c or which(base(across(d, c)), d) == which(base(c), d) and sign(f, across(d, c)) * orientation(f, base(across(d, c)), d) == -(sign(f, c) * orientation(f, base(c), d)) for f in range(m) for c in range(6) for d in range(4))

# The polynomial with coefficients root(c, e) is at least 1 / sqrt(far(c)^2 + near(c)^2 x^(degree(c) + 1)) on [0, 1].
def far(c: Nat) -> Real:
    return boxLength if 2 <= c and c <= 4 else boxWidth
def near(c: Nat) -> Real:
    return boxWidth if 2 <= c and c <= 4 else boxLength
@table(cells, count(4))
def root(c: Nat, e: Nat) -> Real:
    return sum(rootPart(c, e, t) * tiny(50) ** t for t in range(20))
def drift(c: Nat, e: Nat, v: Nat) -> Real:
    return root(c, e) * (e * far(c) ** 2 if v == 0 else (e + (real(degree(c)) + 1) / 2) * near(c) ** 2)
def order(c: Nat, e: Nat, v: Nat) -> Nat:
    return e - 1 if v == 0 else e + degree(c)
assert all(base(c) == c or 1 == 1 for c in range(6))
assert all(0 < terms(c) and 1 < root(c, 0) * far(c) and sum(drift(c, e, v) * drift(c, t, w) / (order(c, e, v) + order(c, t, w) + 1) for e in range(terms(c)) for t in range(terms(c)) for v in range(2) for w in range(2)) <= ((root(c, 0) * far(c) - 1) * far(c)) ** 2 for c in range(cells))
@table(cells, 2, count(4), 2)
def weight(c: Nat, u: Nat, e: Nat, v: Nat) -> Real:
    return root(c, e) * (1 if u == 0 else far(c) ** 2 if v == 0 else near(c) ** 2)
@table(cells, count(4), 2)
def lift(c: Nat, e: Nat, v: Nat) -> Real:
    return e * (2 / (real(degree(c)) + 1)) + 2 * real(v)
def moment(c: Nat, u: Nat, d: Nat, i: Nat, p: Nat, e: Nat, v: Nat) -> Real:
    return 1 / (expo(c, 8 + u, d, i) + expo(c, 8 + u, d, p) + (real(d) + 1 + lift(c, e, v)))

# The base problem.
def level(x: Nat, y: Nat) -> Real:
    return pi ** 2 * (x / boxLength ** 2 + y / boxWidth ** 2)
assert ceiling <= level(count(6) ** 2, 1) and ceiling <= level(1, count(6) ** 2) and sum(1 if i < j and k < l and level(i ** 2 + j ** 2, k ** 2 + l ** 2) < ceiling else 0 for i in range(count(6)) for j in range(count(6)) for k in range(count(6)) for l in range(count(6))) <= m
room = (1 - share) * ceiling - energy
assert 0 < share and share <= 1 and 0 < room + (energy - lowerBound) and eta * (room + (energy - lowerBound)) <= room * (energy - lowerBound)

# The Weinstein-Aronszajn matrix is negative definite, and the main function has energy below the upper bound.
def value(c: Nat, q: Nat, f: Nat, g: Nat) -> Real:
    return sum(valuePart(c, q, f, g, t) * tiny(50) ** t for t in range(count(5)))
def wrong(c: Nat, q: Nat, f: Nat, g: Nat, x: Real) -> Nat:
    return 0 if abs(x - value(c, q, f, g)) <= tolerance else 1
@table(2, 6, 12)
def multiplier(h: Nat, c: Nat, q: Nat) -> Real:
    return ((kappa(c, q) * (1 - 1 / share) if q < 4 else -(1 / kappa(c, q - 4) / share) if q < 8 else eta - energy + 2 * energy / share if q == 8 else 2 / share - 2 if q == 9 else 0 if q == 10 else -1) if h == 0
            else (kappa(c, q) if q < 4 else -upperBound if q == 8 else 1 if q == 10 else real(0)))
def total(h: Nat, f: Nat, g: Nat) -> Real:
    return sum(multiplier(h, c, q) * (sign(f, c) * sign(g, c)) * value(base(c), q, f, g) for c in range(6) for q in range(12))
assert all(sum(abs(multiplier(h, c, q) * (sign(f, c) * sign(g, c))) * tolerance for c in range(6) for q in range(12)) <= slack for h in range(2) for f in range(m) for g in range(m))
assert 0 < slack and psd(m, lambda f, g: total(0, f, g) - ((real(m) + 1) * slack if f == g else 0))
assert total(1, 0, 0) + slack < 0

# The number of integrals over cell c that aren't as the data say.
def cell(c: Nat) -> Nat:
    # The coefficients of the trial functions are C0.
    @table(4, most, most)
    def B(d: Nat, k: Nat, i: Nat) -> Real:
        return basis(line(c, d), k, i)
    @table(n(0, c, 0), n(0, c, 1), n(0, c, 2), n(0, c, 3))
    def C_0(i: Nat, j: Nat, k: Nat, l: Nat) -> Real:
        return coefficient(0, c, i, j, k, l)
    @table(m - 1, n(1, c, 0), n(1, c, 1), n(1, c, 2), n(1, c, 3))
    def C_1(f: Nat, i: Nat, j: Nat, k: Nat, l: Nat) -> Real:
        return coefficient(f + 1, c, i, j, k, l)
    def C(f: Nat, i: Nat, j: Nat, k: Nat, l: Nat) -> Real:
        return C_0(i, j, k, l) if f == 0 else C_1(f - 1, i, j, k, l)
    @table(n(0, c, 0), n(0, c, 1), n(0, c, 2))
    def C3top_0(i: Nat, j: Nat, k: Nat) -> Nat:
        guess = min(n(0, c, 3), reach(8, 0, c, 3, i, j, k))
        return guess if sum(0 if C_0(i, j, k, guess + t) == 0 else 1 for t in range(n(0, c, 3) - guess)) == 0 else n(0, c, 3)
    @table(m - 1, n(1, c, 0), n(1, c, 1), n(1, c, 2))
    def C3top_1(f: Nat, i: Nat, j: Nat, k: Nat) -> Nat:
        guess = min(n(f + 1, c, 3), reach(8, f + 1, c, 3, i, j, k))
        return guess if sum(0 if C_1(f, i, j, k, guess + t) == 0 else 1 for t in range(n(f + 1, c, 3) - guess)) == 0 else n(f + 1, c, 3)
    @table(n(0, c, 0), n(0, c, 1), n(0, c, 2), n(0, c, 3))
    def C3_0(i: Nat, j: Nat, k: Nat, l: Nat) -> Real:
        return sum(B(3, l, l + t) * C_0(i, j, k, l + t) for t in range(C3top_0(i, j, k) - l))
    @table(m - 1, n(1, c, 0), n(1, c, 1), n(1, c, 2), n(1, c, 3))
    def C3_1(f: Nat, i: Nat, j: Nat, k: Nat, l: Nat) -> Real:
        return sum(B(3, l, l + t) * C_1(f, i, j, k, l + t) for t in range(C3top_1(f, i, j, k) - l))
    def C3(f: Nat, i: Nat, j: Nat, k: Nat, l: Nat) -> Real:
        return C3_0(i, j, k, l) if f == 0 else C3_1(f - 1, i, j, k, l)
    @table(n(0, c, 0), n(0, c, 1), n(0, c, 3))
    def C2top_0(i: Nat, j: Nat, l: Nat) -> Nat:
        guess = min(n(0, c, 2), reach(8, 0, c, 2, i, j, l))
        return guess if sum(0 if C3_0(i, j, guess + t, l) == 0 else 1 for t in range(n(0, c, 2) - guess)) == 0 else n(0, c, 2)
    @table(m - 1, n(1, c, 0), n(1, c, 1), n(1, c, 3))
    def C2top_1(f: Nat, i: Nat, j: Nat, l: Nat) -> Nat:
        guess = min(n(f + 1, c, 2), reach(8, f + 1, c, 2, i, j, l))
        return guess if sum(0 if C3_1(f, i, j, guess + t, l) == 0 else 1 for t in range(n(f + 1, c, 2) - guess)) == 0 else n(f + 1, c, 2)
    @table(n(0, c, 0), n(0, c, 1), n(0, c, 3), n(0, c, 2))
    def C2_0(i: Nat, j: Nat, l: Nat, k: Nat) -> Real:
        return sum(B(2, k, k + t) * C3_0(i, j, k + t, l) for t in range(C2top_0(i, j, l) - k))
    @table(m - 1, n(1, c, 0), n(1, c, 1), n(1, c, 3), n(1, c, 2))
    def C2_1(f: Nat, i: Nat, j: Nat, l: Nat, k: Nat) -> Real:
        return sum(B(2, k, k + t) * C3_1(f, i, j, k + t, l) for t in range(C2top_1(f, i, j, l) - k))
    def C2(f: Nat, i: Nat, j: Nat, k: Nat, l: Nat) -> Real:
        return C2_0(i, j, l, k) if f == 0 else C2_1(f - 1, i, j, l, k)
    @table(n(0, c, 0), n(0, c, 3), n(0, c, 2))
    def C1top_0(i: Nat, l: Nat, k: Nat) -> Nat:
        guess = min(n(0, c, 1), reach(8, 0, c, 1, i, k, l))
        return guess if sum(0 if C2_0(i, guess + t, l, k) == 0 else 1 for t in range(n(0, c, 1) - guess)) == 0 else n(0, c, 1)
    @table(m - 1, n(1, c, 0), n(1, c, 3), n(1, c, 2))
    def C1top_1(f: Nat, i: Nat, l: Nat, k: Nat) -> Nat:
        guess = min(n(f + 1, c, 1), reach(8, f + 1, c, 1, i, k, l))
        return guess if sum(0 if C2_1(f, i, guess + t, l, k) == 0 else 1 for t in range(n(f + 1, c, 1) - guess)) == 0 else n(f + 1, c, 1)
    @table(n(0, c, 0), n(0, c, 3), n(0, c, 2), n(0, c, 1))
    def C1_0(i: Nat, l: Nat, k: Nat, j: Nat) -> Real:
        return sum(B(1, j, j + t) * C2_0(i, j + t, l, k) for t in range(C1top_0(i, l, k) - j))
    @table(m - 1, n(1, c, 0), n(1, c, 3), n(1, c, 2), n(1, c, 1))
    def C1_1(f: Nat, i: Nat, l: Nat, k: Nat, j: Nat) -> Real:
        return sum(B(1, j, j + t) * C2_1(f, i, j + t, l, k) for t in range(C1top_1(f, i, l, k) - j))
    def C1(f: Nat, i: Nat, j: Nat, k: Nat, l: Nat) -> Real:
        return C1_0(i, l, k, j) if f == 0 else C1_1(f - 1, i, l, k, j)
    @table(n(0, c, 3), n(0, c, 2), n(0, c, 1))
    def C0top_0(l: Nat, k: Nat, j: Nat) -> Nat:
        guess = min(n(0, c, 0), reach(8, 0, c, 0, j, k, l))
        return guess if sum(0 if C1_0(guess + t, l, k, j) == 0 else 1 for t in range(n(0, c, 0) - guess)) == 0 else n(0, c, 0)
    @table(m - 1, n(1, c, 3), n(1, c, 2), n(1, c, 1))
    def C0top_1(f: Nat, l: Nat, k: Nat, j: Nat) -> Nat:
        guess = min(n(f + 1, c, 0), reach(8, f + 1, c, 0, j, k, l))
        return guess if sum(0 if C1_1(f, guess + t, l, k, j) == 0 else 1 for t in range(n(f + 1, c, 0) - guess)) == 0 else n(f + 1, c, 0)
    @table(n(0, c, 3), n(0, c, 2), n(0, c, 1), n(0, c, 0))
    def C0_0(l: Nat, k: Nat, j: Nat, i: Nat) -> Real:
        return sum(B(0, i, i + t) * C1_0(i + t, l, k, j) for t in range(C0top_0(l, k, j) - i))
    @table(m - 1, n(1, c, 3), n(1, c, 2), n(1, c, 1), n(1, c, 0))
    def C0_1(f: Nat, l: Nat, k: Nat, j: Nat, i: Nat) -> Real:
        return sum(B(0, i, i + t) * C1_1(f, i + t, l, k, j) for t in range(C0top_1(f, l, k, j) - i))
    def C0(f: Nat, i: Nat, j: Nat, k: Nat, l: Nat) -> Real:
        return C0_0(l, k, j, i) if f == 0 else C0_1(f - 1, l, k, j, i)
    # Q is a guess at the flux: the gradient, projected back on the same powers. The proof doesn't look inside it.
    @table(n(0, c, 2), n(0, c, 1), n(0, c, 0))
    def R3_0(k: Nat, j: Nat, i: Nat) -> Real:
        return sum(generator(1, min(0, 1), line(c, 3), t) * C0_0(t, k, j, i) for t in range(n(0, c, 3)))
    @table(m - 1, n(1, c, 2), n(1, c, 1), n(1, c, 0))
    def R3_1(f: Nat, k: Nat, j: Nat, i: Nat) -> Real:
        return sum(generator(1, min(f + 1, 1), line(c, 3), t) * C0_1(f, t, k, j, i) for t in range(n(f + 1, c, 3)))
    @table(n(0, c, 2), n(0, c, 1), n(0, c, 0), n(0, c, 3))
    def D3_0(k: Nat, j: Nat, i: Nat, l: Nat) -> Real:
        s = line(c, 3)
        return sum(down(min(0, 1), s, l, t) * C0_0(column(min(0, 1), s, l, t), k, j, i) for t in range(columns(min(0, 1), s, l)))
    @table(m - 1, n(1, c, 2), n(1, c, 1), n(1, c, 0), n(1, c, 3))
    def D3_1(f: Nat, k: Nat, j: Nat, i: Nat, l: Nat) -> Real:
        s = line(c, 3)
        return sum(down(min(f + 1, 1), s, l, t) * C0_1(f, column(min(f + 1, 1), s, l, t), k, j, i) for t in range(columns(min(f + 1, 1), s, l)))
    @table(n(0, c, 2), n(0, c, 1), n(0, c, 0), n(0, c, 3))
    def Q3_0(k: Nat, j: Nat, i: Nat, l: Nat) -> Real:
        return slope(c, 3, l, k) * D3_0(k, j, i, l) + kick(min(0, 1), c, 3, l) * R3_0(k, j, i) + sum(drain(c - c % 3 // 2, 2, t, l) * face_0(slab(c, 3) + t, i, j, k) for t in range(slabs(min(0, 1), line(c, 3))))
    @table(m - 1, n(1, c, 2), n(1, c, 1), n(1, c, 0), n(1, c, 3))
    def Q3_1(f: Nat, k: Nat, j: Nat, i: Nat, l: Nat) -> Real:
        return slope(c, 3, l, k) * D3_1(f, k, j, i, l) + kick(min(f + 1, 1), c, 3, l) * R3_1(f, k, j, i) + sum(drain(c - c % 3 // 2, 2, t, l) * face_1(f, slab(c, 3) + t, i, j, k) for t in range(slabs(min(f + 1, 1), line(c, 3))))
    def Q3(f: Nat, i: Nat, j: Nat, k: Nat, l: Nat) -> Real:
        return Q3_0(k, j, i, l) if f == 0 else Q3_1(f - 1, k, j, i, l)
    @table(n(0, c, 1), n(0, c, 0), n(0, c, 3))
    def R2_0(j: Nat, i: Nat, l: Nat) -> Real:
        return sum(generator(1, min(0, 1), line(c, 2), t) * D3_0(t, j, i, l) for t in range(n(0, c, 2)))
    @table(m - 1, n(1, c, 1), n(1, c, 0), n(1, c, 3))
    def R2_1(f: Nat, j: Nat, i: Nat, l: Nat) -> Real:
        return sum(generator(1, min(f + 1, 1), line(c, 2), t) * D3_1(f, t, j, i, l) for t in range(n(f + 1, c, 2)))
    @table(n(0, c, 1), n(0, c, 0), n(0, c, 3), n(0, c, 2))
    def D2_0(j: Nat, i: Nat, l: Nat, k: Nat) -> Real:
        s = line(c, 2)
        return sum(down(min(0, 1), s, k, t) * D3_0(column(min(0, 1), s, k, t), j, i, l) for t in range(columns(min(0, 1), s, k)))
    @table(m - 1, n(1, c, 1), n(1, c, 0), n(1, c, 3), n(1, c, 2))
    def D2_1(f: Nat, j: Nat, i: Nat, l: Nat, k: Nat) -> Real:
        s = line(c, 2)
        return sum(down(min(f + 1, 1), s, k, t) * D3_1(f, column(min(f + 1, 1), s, k, t), j, i, l) for t in range(columns(min(f + 1, 1), s, k)))
    @table(n(0, c, 1), n(0, c, 0), n(0, c, 3), n(0, c, 2))
    def Q2_0(j: Nat, i: Nat, l: Nat, k: Nat) -> Real:
        return slope(c, 2, k, j) * D2_0(j, i, l, k) + kick(min(0, 1), c, 2, k) * R2_0(j, i, l) + sum(drain(c - c % 3 // 2, 1, t, k) * face_0(slab(c, 2) + t, i, j, l) for t in range(slabs(min(0, 1), line(c, 2)))) + sum(drain(c - c % 3 // 2, 2, t, l) * face_0(slab(c, 3) + t, i, j, k) for t in range(slabs(min(0, 1), line(c, 3)))) + (sum(drain(c + 2, 2, t, l) * face_0(slab(c, 3) + t, i, j, k) for t in range(slabs(min(0, 1), line(c, 3)))) / rate(c, 2, k) if c % 3 == 0 else 0)
    @table(m - 1, n(1, c, 1), n(1, c, 0), n(1, c, 3), n(1, c, 2))
    def Q2_1(f: Nat, j: Nat, i: Nat, l: Nat, k: Nat) -> Real:
        return slope(c, 2, k, j) * D2_1(f, j, i, l, k) + kick(min(f + 1, 1), c, 2, k) * R2_1(f, j, i, l) + sum(drain(c - c % 3 // 2, 1, t, k) * face_1(f, slab(c, 2) + t, i, j, l) for t in range(slabs(min(f + 1, 1), line(c, 2)))) + sum(drain(c - c % 3 // 2, 2, t, l) * face_1(f, slab(c, 3) + t, i, j, k) for t in range(slabs(min(f + 1, 1), line(c, 3)))) + (sum(drain(c + 2, 2, t, l) * face_1(f, slab(c, 3) + t, i, j, k) for t in range(slabs(min(f + 1, 1), line(c, 3)))) / rate(c, 2, k) if c % 3 == 0 else 0)
    def Q2(f: Nat, i: Nat, j: Nat, k: Nat, l: Nat) -> Real:
        return Q2_0(j, i, l, k) if f == 0 else Q2_1(f - 1, j, i, l, k)
    @table(n(0, c, 0), n(0, c, 3), n(0, c, 2))
    def R1_0(i: Nat, l: Nat, k: Nat) -> Real:
        return sum(generator(1, min(0, 1), line(c, 1), t) * D2_0(t, i, l, k) for t in range(n(0, c, 1)))
    @table(m - 1, n(1, c, 0), n(1, c, 3), n(1, c, 2))
    def R1_1(f: Nat, i: Nat, l: Nat, k: Nat) -> Real:
        return sum(generator(1, min(f + 1, 1), line(c, 1), t) * D2_1(f, t, i, l, k) for t in range(n(f + 1, c, 1)))
    @table(n(0, c, 0), n(0, c, 3), n(0, c, 2), n(0, c, 1))
    def D1_0(i: Nat, l: Nat, k: Nat, j: Nat) -> Real:
        s = line(c, 1)
        return sum(down(min(0, 1), s, j, t) * D2_0(column(min(0, 1), s, j, t), i, l, k) for t in range(columns(min(0, 1), s, j)))
    @table(m - 1, n(1, c, 0), n(1, c, 3), n(1, c, 2), n(1, c, 1))
    def D1_1(f: Nat, i: Nat, l: Nat, k: Nat, j: Nat) -> Real:
        s = line(c, 1)
        return sum(down(min(f + 1, 1), s, j, t) * D2_1(f, column(min(f + 1, 1), s, j, t), i, l, k) for t in range(columns(min(f + 1, 1), s, j)))
    @table(n(0, c, 0), n(0, c, 3), n(0, c, 2), n(0, c, 1))
    def Q1_0(i: Nat, l: Nat, k: Nat, j: Nat) -> Real:
        return slope(c, 1, j, i) * D1_0(i, l, k, j) + kick(min(0, 1), c, 1, j) * R1_0(i, l, k) + sum(drain(c - c % 3 // 2, 0, t, j) * face_0(slab(c, 1) + t, i, k, l) for t in range(slabs(min(0, 1), line(c, 1)))) + sum(drain(c - c % 3 // 2, 1, t, k) * face_0(slab(c, 2) + t, i, j, l) for t in range(slabs(min(0, 1), line(c, 2)))) + sum(drain(c - c % 3 // 2, 2, t, l) * face_0(slab(c, 3) + t, i, j, k) for t in range(slabs(min(0, 1), line(c, 3)))) + (sum(drain(c + 2, 2, t, l) * face_0(slab(c, 3) + t, i, j, k) for t in range(slabs(min(0, 1), line(c, 3)))) / rate(c, 2, k) if c % 3 == 0 else 0)
    @table(m - 1, n(1, c, 0), n(1, c, 3), n(1, c, 2), n(1, c, 1))
    def Q1_1(f: Nat, i: Nat, l: Nat, k: Nat, j: Nat) -> Real:
        return slope(c, 1, j, i) * D1_1(f, i, l, k, j) + kick(min(f + 1, 1), c, 1, j) * R1_1(f, i, l, k) + sum(drain(c - c % 3 // 2, 0, t, j) * face_1(f, slab(c, 1) + t, i, k, l) for t in range(slabs(min(f + 1, 1), line(c, 1)))) + sum(drain(c - c % 3 // 2, 1, t, k) * face_1(f, slab(c, 2) + t, i, j, l) for t in range(slabs(min(f + 1, 1), line(c, 2)))) + sum(drain(c - c % 3 // 2, 2, t, l) * face_1(f, slab(c, 3) + t, i, j, k) for t in range(slabs(min(f + 1, 1), line(c, 3)))) + (sum(drain(c + 2, 2, t, l) * face_1(f, slab(c, 3) + t, i, j, k) for t in range(slabs(min(f + 1, 1), line(c, 3)))) / rate(c, 2, k) if c % 3 == 0 else 0)
    def Q1(f: Nat, i: Nat, j: Nat, k: Nat, l: Nat) -> Real:
        return Q1_0(i, l, k, j) if f == 0 else Q1_1(f - 1, i, l, k, j)
    @table(n(0, c, 3), n(0, c, 2), n(0, c, 1))
    def R0_0(l: Nat, k: Nat, j: Nat) -> Real:
        return sum(generator(1, min(0, 1), line(c, 0), t) * D1_0(t, l, k, j) for t in range(n(0, c, 0)))
    @table(m - 1, n(1, c, 3), n(1, c, 2), n(1, c, 1))
    def R0_1(f: Nat, l: Nat, k: Nat, j: Nat) -> Real:
        return sum(generator(1, min(f + 1, 1), line(c, 0), t) * D1_1(f, t, l, k, j) for t in range(n(f + 1, c, 0)))
    @table(n(0, c, 3), n(0, c, 2), n(0, c, 1), n(0, c, 0))
    def Q0_0(l: Nat, k: Nat, j: Nat, i: Nat) -> Real:
        s = line(c, 0)
        return slope(c, 0, i, 0) * sum(down(min(0, 1), s, i, t) * D1_0(column(min(0, 1), s, i, t), l, k, j) for t in range(columns(min(0, 1), s, i))) + kick(min(0, 1), c, 0, i) * R0_0(l, k, j) + sum(drain(c - c % 3 // 2, 0, t, j) * face_0(slab(c, 1) + t, i, k, l) for t in range(slabs(min(0, 1), line(c, 1)))) + sum(drain(c - c % 3 // 2, 1, t, k) * face_0(slab(c, 2) + t, i, j, l) for t in range(slabs(min(0, 1), line(c, 2)))) + sum(drain(c - c % 3 // 2, 2, t, l) * face_0(slab(c, 3) + t, i, j, k) for t in range(slabs(min(0, 1), line(c, 3)))) + (sum(drain(c + 2, 0, t, j) * face_0(slab(c, 1) + t, i, k, l) for t in range(slabs(min(0, 1), line(c, 1)))) / rate(c, 0, i) if c % 3 == 0 else 0) + (sum(drain(c + 2, 2, t, l) * face_0(slab(c, 3) + t, i, j, k) for t in range(slabs(min(0, 1), line(c, 3)))) / rate(c, 2, k) if c % 3 == 0 else 0)
    @table(m - 1, n(1, c, 3), n(1, c, 2), n(1, c, 1), n(1, c, 0))
    def Q0_1(f: Nat, l: Nat, k: Nat, j: Nat, i: Nat) -> Real:
        s = line(c, 0)
        return slope(c, 0, i, 0) * sum(down(min(f + 1, 1), s, i, t) * D1_1(f, column(min(f + 1, 1), s, i, t), l, k, j) for t in range(columns(min(f + 1, 1), s, i))) + kick(min(f + 1, 1), c, 0, i) * R0_1(f, l, k, j) + sum(drain(c - c % 3 // 2, 0, t, j) * face_1(f, slab(c, 1) + t, i, k, l) for t in range(slabs(min(f + 1, 1), line(c, 1)))) + sum(drain(c - c % 3 // 2, 1, t, k) * face_1(f, slab(c, 2) + t, i, j, l) for t in range(slabs(min(f + 1, 1), line(c, 2)))) + sum(drain(c - c % 3 // 2, 2, t, l) * face_1(f, slab(c, 3) + t, i, j, k) for t in range(slabs(min(f + 1, 1), line(c, 3)))) + (sum(drain(c + 2, 0, t, j) * face_1(f, slab(c, 1) + t, i, k, l) for t in range(slabs(min(f + 1, 1), line(c, 1)))) / rate(c, 0, i) if c % 3 == 0 else 0) + (sum(drain(c + 2, 2, t, l) * face_1(f, slab(c, 3) + t, i, j, k) for t in range(slabs(min(f + 1, 1), line(c, 3)))) / rate(c, 2, k) if c % 3 == 0 else 0)
    def Q0(f: Nat, i: Nat, j: Nat, k: Nat, l: Nat) -> Real:
        return Q0_0(l, k, j, i) if f == 0 else Q0_1(f - 1, l, k, j, i)
    def Q(f: Nat, d: Nat, i: Nat, j: Nat, k: Nat, l: Nat) -> Real:
        return Q0(f, i, j, k, l) if d == 0 else Q1(f, i, j, k, l) if d == 1 else Q2(f, i, j, k, l) if d == 2 else Q3(f, i, j, k, l) if d == 3 else 0
    # The corrections that give the flux its prescribed values on the faces.
    @table(n(0, c, 1), n(0, c, 2), n(0, c, 3))
    def F0_0(j: Nat, k: Nat, l: Nat) -> Real:
        return orientation(0, c, 0) * face(0, which(c, 0), j, k, l) - sum(Q(0, 0, i, j, k, l) - Q(0, 1, i, j, k, l) for i in range(n(0, c, 0)))
    @table(m - 1, n(1, c, 1), n(1, c, 2), n(1, c, 3))
    def F0_1(f: Nat, j: Nat, k: Nat, l: Nat) -> Real:
        return orientation(f + 1, c, 0) * face(f + 1, which(c, 0), j, k, l) - sum(Q(f + 1, 0, i, j, k, l) - Q(f + 1, 1, i, j, k, l) for i in range(n(f + 1, c, 0)))
    def F0(f: Nat, j: Nat, k: Nat, l: Nat) -> Real:
        return F0_0(j, k, l) if f == 0 else F0_1(f - 1, j, k, l)
    @table(n(0, c, 0), n(0, c, 2), n(0, c, 3))
    def F1_0(i: Nat, k: Nat, l: Nat) -> Real:
        return orientation(0, c, 1) * face(0, which(c, 1), i, k, l) - sum(Q(0, 1, i, j, k, l) - Q(0, 2, i, j, k, l) for j in range(n(0, c, 1)))
    @table(m - 1, n(1, c, 0), n(1, c, 2), n(1, c, 3))
    def F1_1(f: Nat, i: Nat, k: Nat, l: Nat) -> Real:
        return orientation(f + 1, c, 1) * face(f + 1, which(c, 1), i, k, l) - sum(Q(f + 1, 1, i, j, k, l) - Q(f + 1, 2, i, j, k, l) for j in range(n(f + 1, c, 1)))
    def F1(f: Nat, i: Nat, k: Nat, l: Nat) -> Real:
        return F1_0(i, k, l) if f == 0 else F1_1(f - 1, i, k, l)
    @table(n(0, c, 0), n(0, c, 1), n(0, c, 3))
    def F2_0(i: Nat, j: Nat, l: Nat) -> Real:
        return orientation(0, c, 2) * face(0, which(c, 2), i, j, l) - sum(Q(0, 2, i, j, k, l) - Q(0, 3, i, j, k, l) for k in range(n(0, c, 2)))
    @table(m - 1, n(1, c, 0), n(1, c, 1), n(1, c, 3))
    def F2_1(f: Nat, i: Nat, j: Nat, l: Nat) -> Real:
        return orientation(f + 1, c, 2) * face(f + 1, which(c, 2), i, j, l) - sum(Q(f + 1, 2, i, j, k, l) - Q(f + 1, 3, i, j, k, l) for k in range(n(f + 1, c, 2)))
    def F2(f: Nat, i: Nat, j: Nat, l: Nat) -> Real:
        return F2_0(i, j, l) if f == 0 else F2_1(f - 1, i, j, l)
    @table(n(0, c, 0), n(0, c, 1), n(0, c, 2))
    def F3_0(i: Nat, j: Nat, k: Nat) -> Real:
        return orientation(0, c, 3) * face(0, which(c, 3), i, j, k) - sum(Q(0, 3, i, j, k, l) - Q(0, 4, i, j, k, l) for l in range(n(0, c, 3)))
    @table(m - 1, n(1, c, 0), n(1, c, 1), n(1, c, 2))
    def F3_1(f: Nat, i: Nat, j: Nat, k: Nat) -> Real:
        return orientation(f + 1, c, 3) * face(f + 1, which(c, 3), i, j, k) - sum(Q(f + 1, 3, i, j, k, l) - Q(f + 1, 4, i, j, k, l) for l in range(n(f + 1, c, 3)))
    def F3(f: Nat, i: Nat, j: Nat, k: Nat) -> Real:
        return F3_0(i, j, k) if f == 0 else F3_1(f - 1, i, j, k)
    def fix(f: Nat, d: Nat, i: Nat, j: Nat, k: Nat, l: Nat) -> Real:
        return profile(min(f, 1), line(c, 0), i) * F0(f, j, k, l) if d == 0 else profile(min(f, 1), line(c, 1), j) * F1(f, i, k, l) if d == 1 else profile(min(f, 1), line(c, 2), k) * F2(f, i, j, l) if d == 2 else profile(min(f, 1), line(c, 3), l) * F3(f, i, j, k)
    def P(f: Nat, d: Nat, i: Nat, j: Nat, k: Nat, l: Nat) -> Real:
        return Q(f, d, i, j, k, l) - Q(f, d + 1, i, j, k, l) + fix(f, d, i, j, k, l)
    # Fields 0 to 3 are the gradient, 4 to 7 the flux p, 8 the function g, and 9 is k = -div p - energy g.
    def field(q: Nat, f: Nat, i: Nat, j: Nat, k: Nat, l: Nat) -> Real:
        return ((a(c, 0, i) if q == 0 else a(c, 1, j) - a(c, 0, i) if q == 1 else a(c, 2, k) - a(c, 1, j) if q == 2 else a(c, 3, l) - a(c, 2, k)) * C0(f, i, j, k, l) if q < 4
                else Q(f, q - 4, i, j, k, l) - Q(f, 4, i, j, k, l) + sum(fix(f, q - 4 + t, i, j, k, l) for t in range(8 - q)) if q < 8
                else C0(f, i, j, k, l) if q == 8
                else -(rate(c, 0, i) * P(f, 0, i, j, k, l) + rate(c, 1, j) * P(f, 1, i, j, k, l) + rate(c, 2, k) * P(f, 2, i, j, k, l) + rate(c, 3, l) * P(f, 3, i, j, k, l) + energy * C0(f, i, j, k, l)))
    # The integral of the square of a field, whose unbounded terms must be absent.
    def square(q: Nat) -> Nat:
        @table(4, most, most)
        def L(d: Nat, k: Nat, i: Nat) -> Real:
            return trim(cauchy(c, d, q, q, 0, k, i), 0, c, d)
        @table(n(0, c, 0), n(0, c, 1), n(0, c, 2), n(0, c, 3))
        def X_0(i: Nat, j: Nat, k: Nat, l: Nat) -> Real:
            return trim(field(q, 0, i, j, k, l), 0, c, 4)
        @table(m - 1, n(1, c, 0), n(1, c, 1), n(1, c, 2), n(1, c, 3))
        def X_1(f: Nat, i: Nat, j: Nat, k: Nat, l: Nat) -> Real:
            return trim(field(q, f + 1, i, j, k, l), 0, c, 4)
        def X(f: Nat, i: Nat, j: Nat, k: Nat, l: Nat) -> Real:
            return X_0(i, j, k, l) if f == 0 else X_1(f - 1, i, j, k, l)
        @table(n(0, c, 0), n(0, c, 1), n(0, c, 2))
        def X3top_0(i: Nat, j: Nat, k: Nat) -> Nat:
            guess = min(n(0, c, 3), reach(q, 0, c, 3, i, j, k))
            return guess if sum(0 if X_0(i, j, k, guess + t) == 0 else 1 for t in range(n(0, c, 3) - guess)) == 0 else n(0, c, 3)
        @table(m - 1, n(1, c, 0), n(1, c, 1), n(1, c, 2))
        def X3top_1(f: Nat, i: Nat, j: Nat, k: Nat) -> Nat:
            guess = min(n(f + 1, c, 3), reach(q, f + 1, c, 3, i, j, k))
            return guess if sum(0 if X_1(f, i, j, k, guess + t) == 0 else 1 for t in range(n(f + 1, c, 3) - guess)) == 0 else n(f + 1, c, 3)
        @table(n(0, c, 0), n(0, c, 1), n(0, c, 2), n(0, c, 3))
        def X3_0(i: Nat, j: Nat, k: Nat, l: Nat) -> Real:
            return trim(sum(L(3, l, l + t) * X_0(i, j, k, l + t) for t in range(X3top_0(i, j, k) - l)), 0, c, 4)
        @table(m - 1, n(1, c, 0), n(1, c, 1), n(1, c, 2), n(1, c, 3))
        def X3_1(f: Nat, i: Nat, j: Nat, k: Nat, l: Nat) -> Real:
            return trim(sum(L(3, l, l + t) * X_1(f, i, j, k, l + t) for t in range(X3top_1(f, i, j, k) - l)), 0, c, 4)
        def X3(f: Nat, i: Nat, j: Nat, k: Nat, l: Nat) -> Real:
            return X3_0(i, j, k, l) if f == 0 else X3_1(f - 1, i, j, k, l)
        @table(n(0, c, 0), n(0, c, 1), n(0, c, 3))
        def X2top_0(i: Nat, j: Nat, l: Nat) -> Nat:
            guess = min(n(0, c, 2), reach(q, 0, c, 2, i, j, l))
            return guess if sum(0 if X3_0(i, j, guess + t, l) == 0 else 1 for t in range(n(0, c, 2) - guess)) == 0 else n(0, c, 2)
        @table(m - 1, n(1, c, 0), n(1, c, 1), n(1, c, 3))
        def X2top_1(f: Nat, i: Nat, j: Nat, l: Nat) -> Nat:
            guess = min(n(f + 1, c, 2), reach(q, f + 1, c, 2, i, j, l))
            return guess if sum(0 if X3_1(f, i, j, guess + t, l) == 0 else 1 for t in range(n(f + 1, c, 2) - guess)) == 0 else n(f + 1, c, 2)
        @table(n(0, c, 0), n(0, c, 1), n(0, c, 3), n(0, c, 2))
        def X2_0(i: Nat, j: Nat, l: Nat, k: Nat) -> Real:
            return trim(sum(L(2, k, k + t) * X3_0(i, j, k + t, l) for t in range(X2top_0(i, j, l) - k)), 0, c, 4)
        @table(m - 1, n(1, c, 0), n(1, c, 1), n(1, c, 3), n(1, c, 2))
        def X2_1(f: Nat, i: Nat, j: Nat, l: Nat, k: Nat) -> Real:
            return trim(sum(L(2, k, k + t) * X3_1(f, i, j, k + t, l) for t in range(X2top_1(f, i, j, l) - k)), 0, c, 4)
        def X2(f: Nat, i: Nat, j: Nat, k: Nat, l: Nat) -> Real:
            return X2_0(i, j, l, k) if f == 0 else X2_1(f - 1, i, j, l, k)
        @table(n(0, c, 0), n(0, c, 3), n(0, c, 2))
        def X1top_0(i: Nat, l: Nat, k: Nat) -> Nat:
            guess = min(n(0, c, 1), reach(q, 0, c, 1, i, k, l))
            return guess if sum(0 if X2_0(i, guess + t, l, k) == 0 else 1 for t in range(n(0, c, 1) - guess)) == 0 else n(0, c, 1)
        @table(m - 1, n(1, c, 0), n(1, c, 3), n(1, c, 2))
        def X1top_1(f: Nat, i: Nat, l: Nat, k: Nat) -> Nat:
            guess = min(n(f + 1, c, 1), reach(q, f + 1, c, 1, i, k, l))
            return guess if sum(0 if X2_1(f, i, guess + t, l, k) == 0 else 1 for t in range(n(f + 1, c, 1) - guess)) == 0 else n(f + 1, c, 1)
        @table(n(0, c, 0), n(0, c, 3), n(0, c, 2), n(0, c, 1))
        def X1_0(i: Nat, l: Nat, k: Nat, j: Nat) -> Real:
            return trim(sum(L(1, j, j + t) * X2_0(i, j + t, l, k) for t in range(X1top_0(i, l, k) - j)), 0, c, 4)
        @table(m - 1, n(1, c, 0), n(1, c, 3), n(1, c, 2), n(1, c, 1))
        def X1_1(f: Nat, i: Nat, l: Nat, k: Nat, j: Nat) -> Real:
            return trim(sum(L(1, j, j + t) * X2_1(f, i, j + t, l, k) for t in range(X1top_1(f, i, l, k) - j)), 0, c, 4)
        def X1(f: Nat, i: Nat, j: Nat, k: Nat, l: Nat) -> Real:
            return X1_0(i, l, k, j) if f == 0 else X1_1(f - 1, i, l, k, j)
        @table(n(0, c, 3), n(0, c, 2), n(0, c, 1))
        def X0top_0(l: Nat, k: Nat, j: Nat) -> Nat:
            guess = min(n(0, c, 0), reach(q, 0, c, 0, j, k, l))
            return guess if sum(0 if X1_0(guess + t, l, k, j) == 0 else 1 for t in range(n(0, c, 0) - guess)) == 0 else n(0, c, 0)
        @table(m - 1, n(1, c, 3), n(1, c, 2), n(1, c, 1))
        def X0top_1(f: Nat, l: Nat, k: Nat, j: Nat) -> Nat:
            guess = min(n(f + 1, c, 0), reach(q, f + 1, c, 0, j, k, l))
            return guess if sum(0 if X1_1(f, guess + t, l, k, j) == 0 else 1 for t in range(n(f + 1, c, 0) - guess)) == 0 else n(f + 1, c, 0)
        @table(n(0, c, 3), n(0, c, 2), n(0, c, 1), n(0, c, 0))
        def X0_0(l: Nat, k: Nat, j: Nat, i: Nat) -> Real:
            return trim(sum(L(0, i, i + t) * X1_0(i + t, l, k, j) for t in range(X0top_0(l, k, j) - i)), 0, c, 4)
        @table(m - 1, n(1, c, 3), n(1, c, 2), n(1, c, 1), n(1, c, 0))
        def X0_1(f: Nat, l: Nat, k: Nat, j: Nat, i: Nat) -> Real:
            return trim(sum(L(0, i, i + t) * X1_1(f, i + t, l, k, j) for t in range(X0top_1(f, l, k, j) - i)), 0, c, 4)
        def X0(f: Nat, i: Nat, j: Nat, k: Nat, l: Nat) -> Real:
            return X0_0(l, k, j, i) if f == 0 else X0_1(f - 1, l, k, j, i)
        @table(m, m, most)
        def part(f: Nat, g: Nat, l: Nat) -> Real:
            return sum((X0_0(l, k, j, i) if f == 0 else X0_1(f - 1, l, k, j, i)) * (X0_0(l, k, j, i) if g == 0 else X0_1(g - 1, l, k, j, i)) for k in range(min(n(f, c, 2), n(g, c, 2))) for j in range(min(n(f, c, 1), n(g, c, 1))) for i in range(min(n(f, c, 0), n(g, c, 0)))) if l < min(n(f, c, 3), n(g, c, 3)) else 0
        def whole(f: Nat, g: Nat) -> Real:
            return sum(part(f, g, l) for l in range(min(n(f, c, 3), n(g, c, 3))))
        return sum(wrong(c, q, f, g, whole(f, g)) for f in range(m) for g in range(m)) + sum(0 if unbounded(c, q, 0, i) + unbounded(c, q, 1, j) + unbounded(c, q, 2, k) + unbounded(c, q, 3, l) == 0 or X(f, i, j, k, l) == 0 else 1 for f in range(m) for i in range(n(f, c, 0)) for j in range(n(f, c, 1)) for k in range(n(f, c, 2)) for l in range(n(f, c, 3)))
    # The integral of k g.
    def cross(q: Nat) -> Nat:
        @table(4, most, most)
        def L(d: Nat, k: Nat, i: Nat) -> Real:
            return trim(cauchy(c, d, q, 8, 0, k, i), 0, c, d)
        @table(n(0, c, 0), n(0, c, 1), n(0, c, 2), n(0, c, 3))
        def X_0(i: Nat, j: Nat, k: Nat, l: Nat) -> Real:
            return trim(field(q, 0, i, j, k, l), 0, c, 4)
        @table(m - 1, n(1, c, 0), n(1, c, 1), n(1, c, 2), n(1, c, 3))
        def X_1(f: Nat, i: Nat, j: Nat, k: Nat, l: Nat) -> Real:
            return trim(field(q, f + 1, i, j, k, l), 0, c, 4)
        def X(f: Nat, i: Nat, j: Nat, k: Nat, l: Nat) -> Real:
            return X_0(i, j, k, l) if f == 0 else X_1(f - 1, i, j, k, l)
        @table(n(0, c, 0), n(0, c, 1), n(0, c, 2))
        def X3top_0(i: Nat, j: Nat, k: Nat) -> Nat:
            guess = min(n(0, c, 3), reach(q, 0, c, 3, i, j, k))
            return guess if sum(0 if X_0(i, j, k, guess + t) == 0 else 1 for t in range(n(0, c, 3) - guess)) == 0 else n(0, c, 3)
        @table(m - 1, n(1, c, 0), n(1, c, 1), n(1, c, 2))
        def X3top_1(f: Nat, i: Nat, j: Nat, k: Nat) -> Nat:
            guess = min(n(f + 1, c, 3), reach(q, f + 1, c, 3, i, j, k))
            return guess if sum(0 if X_1(f, i, j, k, guess + t) == 0 else 1 for t in range(n(f + 1, c, 3) - guess)) == 0 else n(f + 1, c, 3)
        @table(n(0, c, 0), n(0, c, 1), n(0, c, 2), n(0, c, 3))
        def X3_0(i: Nat, j: Nat, k: Nat, l: Nat) -> Real:
            return trim(sum(L(3, l, l + t) * X_0(i, j, k, l + t) for t in range(X3top_0(i, j, k) - l)), 0, c, 4)
        @table(m - 1, n(1, c, 0), n(1, c, 1), n(1, c, 2), n(1, c, 3))
        def X3_1(f: Nat, i: Nat, j: Nat, k: Nat, l: Nat) -> Real:
            return trim(sum(L(3, l, l + t) * X_1(f, i, j, k, l + t) for t in range(X3top_1(f, i, j, k) - l)), 0, c, 4)
        def X3(f: Nat, i: Nat, j: Nat, k: Nat, l: Nat) -> Real:
            return X3_0(i, j, k, l) if f == 0 else X3_1(f - 1, i, j, k, l)
        @table(n(0, c, 0), n(0, c, 1), n(0, c, 3))
        def X2top_0(i: Nat, j: Nat, l: Nat) -> Nat:
            guess = min(n(0, c, 2), reach(q, 0, c, 2, i, j, l))
            return guess if sum(0 if X3_0(i, j, guess + t, l) == 0 else 1 for t in range(n(0, c, 2) - guess)) == 0 else n(0, c, 2)
        @table(m - 1, n(1, c, 0), n(1, c, 1), n(1, c, 3))
        def X2top_1(f: Nat, i: Nat, j: Nat, l: Nat) -> Nat:
            guess = min(n(f + 1, c, 2), reach(q, f + 1, c, 2, i, j, l))
            return guess if sum(0 if X3_1(f, i, j, guess + t, l) == 0 else 1 for t in range(n(f + 1, c, 2) - guess)) == 0 else n(f + 1, c, 2)
        @table(n(0, c, 0), n(0, c, 1), n(0, c, 3), n(0, c, 2))
        def X2_0(i: Nat, j: Nat, l: Nat, k: Nat) -> Real:
            return trim(sum(L(2, k, k + t) * X3_0(i, j, k + t, l) for t in range(X2top_0(i, j, l) - k)), 0, c, 4)
        @table(m - 1, n(1, c, 0), n(1, c, 1), n(1, c, 3), n(1, c, 2))
        def X2_1(f: Nat, i: Nat, j: Nat, l: Nat, k: Nat) -> Real:
            return trim(sum(L(2, k, k + t) * X3_1(f, i, j, k + t, l) for t in range(X2top_1(f, i, j, l) - k)), 0, c, 4)
        def X2(f: Nat, i: Nat, j: Nat, k: Nat, l: Nat) -> Real:
            return X2_0(i, j, l, k) if f == 0 else X2_1(f - 1, i, j, l, k)
        @table(n(0, c, 0), n(0, c, 3), n(0, c, 2))
        def X1top_0(i: Nat, l: Nat, k: Nat) -> Nat:
            guess = min(n(0, c, 1), reach(q, 0, c, 1, i, k, l))
            return guess if sum(0 if X2_0(i, guess + t, l, k) == 0 else 1 for t in range(n(0, c, 1) - guess)) == 0 else n(0, c, 1)
        @table(m - 1, n(1, c, 0), n(1, c, 3), n(1, c, 2))
        def X1top_1(f: Nat, i: Nat, l: Nat, k: Nat) -> Nat:
            guess = min(n(f + 1, c, 1), reach(q, f + 1, c, 1, i, k, l))
            return guess if sum(0 if X2_1(f, i, guess + t, l, k) == 0 else 1 for t in range(n(f + 1, c, 1) - guess)) == 0 else n(f + 1, c, 1)
        @table(n(0, c, 0), n(0, c, 3), n(0, c, 2), n(0, c, 1))
        def X1_0(i: Nat, l: Nat, k: Nat, j: Nat) -> Real:
            return trim(sum(L(1, j, j + t) * X2_0(i, j + t, l, k) for t in range(X1top_0(i, l, k) - j)), 0, c, 4)
        @table(m - 1, n(1, c, 0), n(1, c, 3), n(1, c, 2), n(1, c, 1))
        def X1_1(f: Nat, i: Nat, l: Nat, k: Nat, j: Nat) -> Real:
            return trim(sum(L(1, j, j + t) * X2_1(f, i, j + t, l, k) for t in range(X1top_1(f, i, l, k) - j)), 0, c, 4)
        def X1(f: Nat, i: Nat, j: Nat, k: Nat, l: Nat) -> Real:
            return X1_0(i, l, k, j) if f == 0 else X1_1(f - 1, i, l, k, j)
        @table(n(0, c, 3), n(0, c, 2), n(0, c, 1))
        def X0top_0(l: Nat, k: Nat, j: Nat) -> Nat:
            guess = min(n(0, c, 0), reach(q, 0, c, 0, j, k, l))
            return guess if sum(0 if X1_0(guess + t, l, k, j) == 0 else 1 for t in range(n(0, c, 0) - guess)) == 0 else n(0, c, 0)
        @table(m - 1, n(1, c, 3), n(1, c, 2), n(1, c, 1))
        def X0top_1(f: Nat, l: Nat, k: Nat, j: Nat) -> Nat:
            guess = min(n(f + 1, c, 0), reach(q, f + 1, c, 0, j, k, l))
            return guess if sum(0 if X1_1(f, guess + t, l, k, j) == 0 else 1 for t in range(n(f + 1, c, 0) - guess)) == 0 else n(f + 1, c, 0)
        @table(n(0, c, 3), n(0, c, 2), n(0, c, 1), n(0, c, 0))
        def X0_0(l: Nat, k: Nat, j: Nat, i: Nat) -> Real:
            return trim(sum(L(0, i, i + t) * X1_0(i + t, l, k, j) for t in range(X0top_0(l, k, j) - i)), 0, c, 4)
        @table(m - 1, n(1, c, 3), n(1, c, 2), n(1, c, 1), n(1, c, 0))
        def X0_1(f: Nat, l: Nat, k: Nat, j: Nat, i: Nat) -> Real:
            return trim(sum(L(0, i, i + t) * X1_1(f, i + t, l, k, j) for t in range(X0top_1(f, l, k, j) - i)), 0, c, 4)
        def X0(f: Nat, i: Nat, j: Nat, k: Nat, l: Nat) -> Real:
            return X0_0(l, k, j, i) if f == 0 else X0_1(f - 1, l, k, j, i)
        @table(4, most, most)
        def M(d: Nat, k: Nat, i: Nat) -> Real:
            return trim(cauchy(c, d, 8, q, 0, k, i), 0, c, d)
        @table(n(0, c, 0), n(0, c, 1), n(0, c, 2), n(0, c, 3))
        def Y_0(i: Nat, j: Nat, k: Nat, l: Nat) -> Real:
            return trim(field(8, 0, i, j, k, l), 0, c, 4)
        @table(m - 1, n(1, c, 0), n(1, c, 1), n(1, c, 2), n(1, c, 3))
        def Y_1(f: Nat, i: Nat, j: Nat, k: Nat, l: Nat) -> Real:
            return trim(field(8, f + 1, i, j, k, l), 0, c, 4)
        def Y(f: Nat, i: Nat, j: Nat, k: Nat, l: Nat) -> Real:
            return Y_0(i, j, k, l) if f == 0 else Y_1(f - 1, i, j, k, l)
        @table(n(0, c, 0), n(0, c, 1), n(0, c, 2))
        def Y3top_0(i: Nat, j: Nat, k: Nat) -> Nat:
            guess = min(n(0, c, 3), reach(8, 0, c, 3, i, j, k))
            return guess if sum(0 if Y_0(i, j, k, guess + t) == 0 else 1 for t in range(n(0, c, 3) - guess)) == 0 else n(0, c, 3)
        @table(m - 1, n(1, c, 0), n(1, c, 1), n(1, c, 2))
        def Y3top_1(f: Nat, i: Nat, j: Nat, k: Nat) -> Nat:
            guess = min(n(f + 1, c, 3), reach(8, f + 1, c, 3, i, j, k))
            return guess if sum(0 if Y_1(f, i, j, k, guess + t) == 0 else 1 for t in range(n(f + 1, c, 3) - guess)) == 0 else n(f + 1, c, 3)
        @table(n(0, c, 0), n(0, c, 1), n(0, c, 2), n(0, c, 3))
        def Y3_0(i: Nat, j: Nat, k: Nat, l: Nat) -> Real:
            return trim(sum(M(3, l, l + t) * Y_0(i, j, k, l + t) for t in range(Y3top_0(i, j, k) - l)), 0, c, 4)
        @table(m - 1, n(1, c, 0), n(1, c, 1), n(1, c, 2), n(1, c, 3))
        def Y3_1(f: Nat, i: Nat, j: Nat, k: Nat, l: Nat) -> Real:
            return trim(sum(M(3, l, l + t) * Y_1(f, i, j, k, l + t) for t in range(Y3top_1(f, i, j, k) - l)), 0, c, 4)
        def Y3(f: Nat, i: Nat, j: Nat, k: Nat, l: Nat) -> Real:
            return Y3_0(i, j, k, l) if f == 0 else Y3_1(f - 1, i, j, k, l)
        @table(n(0, c, 0), n(0, c, 1), n(0, c, 3))
        def Y2top_0(i: Nat, j: Nat, l: Nat) -> Nat:
            guess = min(n(0, c, 2), reach(8, 0, c, 2, i, j, l))
            return guess if sum(0 if Y3_0(i, j, guess + t, l) == 0 else 1 for t in range(n(0, c, 2) - guess)) == 0 else n(0, c, 2)
        @table(m - 1, n(1, c, 0), n(1, c, 1), n(1, c, 3))
        def Y2top_1(f: Nat, i: Nat, j: Nat, l: Nat) -> Nat:
            guess = min(n(f + 1, c, 2), reach(8, f + 1, c, 2, i, j, l))
            return guess if sum(0 if Y3_1(f, i, j, guess + t, l) == 0 else 1 for t in range(n(f + 1, c, 2) - guess)) == 0 else n(f + 1, c, 2)
        @table(n(0, c, 0), n(0, c, 1), n(0, c, 3), n(0, c, 2))
        def Y2_0(i: Nat, j: Nat, l: Nat, k: Nat) -> Real:
            return trim(sum(M(2, k, k + t) * Y3_0(i, j, k + t, l) for t in range(Y2top_0(i, j, l) - k)), 0, c, 4)
        @table(m - 1, n(1, c, 0), n(1, c, 1), n(1, c, 3), n(1, c, 2))
        def Y2_1(f: Nat, i: Nat, j: Nat, l: Nat, k: Nat) -> Real:
            return trim(sum(M(2, k, k + t) * Y3_1(f, i, j, k + t, l) for t in range(Y2top_1(f, i, j, l) - k)), 0, c, 4)
        def Y2(f: Nat, i: Nat, j: Nat, k: Nat, l: Nat) -> Real:
            return Y2_0(i, j, l, k) if f == 0 else Y2_1(f - 1, i, j, l, k)
        @table(n(0, c, 0), n(0, c, 3), n(0, c, 2))
        def Y1top_0(i: Nat, l: Nat, k: Nat) -> Nat:
            guess = min(n(0, c, 1), reach(8, 0, c, 1, i, k, l))
            return guess if sum(0 if Y2_0(i, guess + t, l, k) == 0 else 1 for t in range(n(0, c, 1) - guess)) == 0 else n(0, c, 1)
        @table(m - 1, n(1, c, 0), n(1, c, 3), n(1, c, 2))
        def Y1top_1(f: Nat, i: Nat, l: Nat, k: Nat) -> Nat:
            guess = min(n(f + 1, c, 1), reach(8, f + 1, c, 1, i, k, l))
            return guess if sum(0 if Y2_1(f, i, guess + t, l, k) == 0 else 1 for t in range(n(f + 1, c, 1) - guess)) == 0 else n(f + 1, c, 1)
        @table(n(0, c, 0), n(0, c, 3), n(0, c, 2), n(0, c, 1))
        def Y1_0(i: Nat, l: Nat, k: Nat, j: Nat) -> Real:
            return trim(sum(M(1, j, j + t) * Y2_0(i, j + t, l, k) for t in range(Y1top_0(i, l, k) - j)), 0, c, 4)
        @table(m - 1, n(1, c, 0), n(1, c, 3), n(1, c, 2), n(1, c, 1))
        def Y1_1(f: Nat, i: Nat, l: Nat, k: Nat, j: Nat) -> Real:
            return trim(sum(M(1, j, j + t) * Y2_1(f, i, j + t, l, k) for t in range(Y1top_1(f, i, l, k) - j)), 0, c, 4)
        def Y1(f: Nat, i: Nat, j: Nat, k: Nat, l: Nat) -> Real:
            return Y1_0(i, l, k, j) if f == 0 else Y1_1(f - 1, i, l, k, j)
        @table(n(0, c, 3), n(0, c, 2), n(0, c, 1))
        def Y0top_0(l: Nat, k: Nat, j: Nat) -> Nat:
            guess = min(n(0, c, 0), reach(8, 0, c, 0, j, k, l))
            return guess if sum(0 if Y1_0(guess + t, l, k, j) == 0 else 1 for t in range(n(0, c, 0) - guess)) == 0 else n(0, c, 0)
        @table(m - 1, n(1, c, 3), n(1, c, 2), n(1, c, 1))
        def Y0top_1(f: Nat, l: Nat, k: Nat, j: Nat) -> Nat:
            guess = min(n(f + 1, c, 0), reach(8, f + 1, c, 0, j, k, l))
            return guess if sum(0 if Y1_1(f, guess + t, l, k, j) == 0 else 1 for t in range(n(f + 1, c, 0) - guess)) == 0 else n(f + 1, c, 0)
        @table(n(0, c, 3), n(0, c, 2), n(0, c, 1), n(0, c, 0))
        def Y0_0(l: Nat, k: Nat, j: Nat, i: Nat) -> Real:
            return trim(sum(M(0, i, i + t) * Y1_0(i + t, l, k, j) for t in range(Y0top_0(l, k, j) - i)), 0, c, 4)
        @table(m - 1, n(1, c, 3), n(1, c, 2), n(1, c, 1), n(1, c, 0))
        def Y0_1(f: Nat, l: Nat, k: Nat, j: Nat, i: Nat) -> Real:
            return trim(sum(M(0, i, i + t) * Y1_1(f, i + t, l, k, j) for t in range(Y0top_1(f, l, k, j) - i)), 0, c, 4)
        def Y0(f: Nat, i: Nat, j: Nat, k: Nat, l: Nat) -> Real:
            return Y0_0(l, k, j, i) if f == 0 else Y0_1(f - 1, l, k, j, i)
        @table(m, m, most)
        def part(f: Nat, g: Nat, l: Nat) -> Real:
            return sum((X0_0(l, k, j, i) if f == 0 else X0_1(f - 1, l, k, j, i)) * (Y0_0(l, k, j, i) if g == 0 else Y0_1(g - 1, l, k, j, i)) for k in range(min(n(f, c, 2), n(g, c, 2))) for j in range(min(n(f, c, 1), n(g, c, 1))) for i in range(min(n(f, c, 0), n(g, c, 0)))) if l < min(n(f, c, 3), n(g, c, 3)) else 0
        def whole(f: Nat, g: Nat) -> Real:
            return sum(part(f, g, l) for l in range(min(n(f, c, 3), n(g, c, 3))))
        return sum(wrong(c, q, f, g, whole(f, g)) for f in range(m) for g in range(m))
    # Upper bounds on the integrals of g g / r (u = 0) and k r k (u = 1), where r / y1 depends on z0 alone.
    def plain(u: Nat) -> Nat:
        @table(4, most, most)
        def L(d: Nat, k: Nat, i: Nat) -> Real:
            return trim(cauchy(c, d, 8 + u, 8 + u, 2 * real(u) - 1, k, i), 1, c, d)
        @table(n(0, c, 0), n(0, c, 1), n(0, c, 2), n(0, c, 3))
        def X_0(i: Nat, j: Nat, k: Nat, l: Nat) -> Real:
            return trim(field(8 + u, 0, i, j, k, l), 1, c, 4)
        @table(m - 1, n(1, c, 0), n(1, c, 1), n(1, c, 2), n(1, c, 3))
        def X_1(f: Nat, i: Nat, j: Nat, k: Nat, l: Nat) -> Real:
            return trim(field(8 + u, f + 1, i, j, k, l), 1, c, 4)
        def X(f: Nat, i: Nat, j: Nat, k: Nat, l: Nat) -> Real:
            return X_0(i, j, k, l) if f == 0 else X_1(f - 1, i, j, k, l)
        @table(n(0, c, 0), n(0, c, 1), n(0, c, 2))
        def X3top_0(i: Nat, j: Nat, k: Nat) -> Nat:
            guess = min(n(0, c, 3), reach(8 + u, 0, c, 3, i, j, k))
            return guess if sum(0 if X_0(i, j, k, guess + t) == 0 else 1 for t in range(n(0, c, 3) - guess)) == 0 else n(0, c, 3)
        @table(m - 1, n(1, c, 0), n(1, c, 1), n(1, c, 2))
        def X3top_1(f: Nat, i: Nat, j: Nat, k: Nat) -> Nat:
            guess = min(n(f + 1, c, 3), reach(8 + u, f + 1, c, 3, i, j, k))
            return guess if sum(0 if X_1(f, i, j, k, guess + t) == 0 else 1 for t in range(n(f + 1, c, 3) - guess)) == 0 else n(f + 1, c, 3)
        @table(n(0, c, 0), n(0, c, 1), n(0, c, 2), n(0, c, 3))
        def X3_0(i: Nat, j: Nat, k: Nat, l: Nat) -> Real:
            return trim(sum(L(3, l, l + t) * X_0(i, j, k, l + t) for t in range(X3top_0(i, j, k) - l)), 1, c, 4)
        @table(m - 1, n(1, c, 0), n(1, c, 1), n(1, c, 2), n(1, c, 3))
        def X3_1(f: Nat, i: Nat, j: Nat, k: Nat, l: Nat) -> Real:
            return trim(sum(L(3, l, l + t) * X_1(f, i, j, k, l + t) for t in range(X3top_1(f, i, j, k) - l)), 1, c, 4)
        def X3(f: Nat, i: Nat, j: Nat, k: Nat, l: Nat) -> Real:
            return X3_0(i, j, k, l) if f == 0 else X3_1(f - 1, i, j, k, l)
        @table(n(0, c, 0), n(0, c, 1), n(0, c, 3))
        def X2top_0(i: Nat, j: Nat, l: Nat) -> Nat:
            guess = min(n(0, c, 2), reach(8 + u, 0, c, 2, i, j, l))
            return guess if sum(0 if X3_0(i, j, guess + t, l) == 0 else 1 for t in range(n(0, c, 2) - guess)) == 0 else n(0, c, 2)
        @table(m - 1, n(1, c, 0), n(1, c, 1), n(1, c, 3))
        def X2top_1(f: Nat, i: Nat, j: Nat, l: Nat) -> Nat:
            guess = min(n(f + 1, c, 2), reach(8 + u, f + 1, c, 2, i, j, l))
            return guess if sum(0 if X3_1(f, i, j, guess + t, l) == 0 else 1 for t in range(n(f + 1, c, 2) - guess)) == 0 else n(f + 1, c, 2)
        @table(n(0, c, 0), n(0, c, 1), n(0, c, 3), n(0, c, 2))
        def X2_0(i: Nat, j: Nat, l: Nat, k: Nat) -> Real:
            return trim(sum(L(2, k, k + t) * X3_0(i, j, k + t, l) for t in range(X2top_0(i, j, l) - k)), 1, c, 4)
        @table(m - 1, n(1, c, 0), n(1, c, 1), n(1, c, 3), n(1, c, 2))
        def X2_1(f: Nat, i: Nat, j: Nat, l: Nat, k: Nat) -> Real:
            return trim(sum(L(2, k, k + t) * X3_1(f, i, j, k + t, l) for t in range(X2top_1(f, i, j, l) - k)), 1, c, 4)
        def X2(f: Nat, i: Nat, j: Nat, k: Nat, l: Nat) -> Real:
            return X2_0(i, j, l, k) if f == 0 else X2_1(f - 1, i, j, l, k)
        @table(n(0, c, 0), n(0, c, 3), n(0, c, 2))
        def X1top_0(i: Nat, l: Nat, k: Nat) -> Nat:
            guess = min(n(0, c, 1), reach(8 + u, 0, c, 1, i, k, l))
            return guess if sum(0 if X2_0(i, guess + t, l, k) == 0 else 1 for t in range(n(0, c, 1) - guess)) == 0 else n(0, c, 1)
        @table(m - 1, n(1, c, 0), n(1, c, 3), n(1, c, 2))
        def X1top_1(f: Nat, i: Nat, l: Nat, k: Nat) -> Nat:
            guess = min(n(f + 1, c, 1), reach(8 + u, f + 1, c, 1, i, k, l))
            return guess if sum(0 if X2_1(f, i, guess + t, l, k) == 0 else 1 for t in range(n(f + 1, c, 1) - guess)) == 0 else n(f + 1, c, 1)
        @table(n(0, c, 0), n(0, c, 3), n(0, c, 2), n(0, c, 1))
        def X1_0(i: Nat, l: Nat, k: Nat, j: Nat) -> Real:
            return trim(sum(L(1, j, j + t) * X2_0(i, j + t, l, k) for t in range(X1top_0(i, l, k) - j)), 1, c, 4)
        @table(m - 1, n(1, c, 0), n(1, c, 3), n(1, c, 2), n(1, c, 1))
        def X1_1(f: Nat, i: Nat, l: Nat, k: Nat, j: Nat) -> Real:
            return trim(sum(L(1, j, j + t) * X2_1(f, i, j + t, l, k) for t in range(X1top_1(f, i, l, k) - j)), 1, c, 4)
        def X1(f: Nat, i: Nat, j: Nat, k: Nat, l: Nat) -> Real:
            return X1_0(i, l, k, j) if f == 0 else X1_1(f - 1, i, l, k, j)
        @table(most, most)
        def M(i: Nat, p: Nat) -> Real:
            return sum(weight(c, u, e, v) * moment(c, u, 0, i, p, e, v) for e in range(terms(c)) for v in range(u + 1))
        @table(m, m, most)
        def part(f: Nat, g: Nat, i: Nat) -> Real:
            return sum((1 / 2 if p == i else 1) * (M(i, p) * sum((X1_0(i, l, k, j) if f == 0 else X1_1(f - 1, i, l, k, j)) * (X1_0(p, l, k, j) if g == 0 else X1_1(g - 1, p, l, k, j)) for l in range(min(n(f, c, 3), n(g, c, 3))) for k in range(min(n(f, c, 2), n(g, c, 2))) for j in range(min(n(f, c, 1), n(g, c, 1))))) for p in range(min(i + 1, n(g, c, 0)))) if i < n(f, c, 0) else 0
        def whole(f: Nat, g: Nat) -> Real:
            return sum(part(f, g, i) for i in range(n(f, c, 0)))
        return sum(wrong(c, 10 + u, f, g, whole(f, g) + whole(g, f)) for f in range(m) for g in range(m))
    # The same, where r / y2 depends on z0 z1.
    def coupled(u: Nat) -> Nat:
        @table(4, most, most)
        def L(d: Nat, k: Nat, i: Nat) -> Real:
            return trim(cauchy(c, d, 8 + u, 8 + u, 2 * real(u) - 1, k, i), 1, c, d)
        @table(n(0, c, 0), n(0, c, 1), n(0, c, 2), n(0, c, 3))
        def X_0(i: Nat, j: Nat, k: Nat, l: Nat) -> Real:
            return trim(field(8 + u, 0, i, j, k, l), 1, c, 4)
        @table(m - 1, n(1, c, 0), n(1, c, 1), n(1, c, 2), n(1, c, 3))
        def X_1(f: Nat, i: Nat, j: Nat, k: Nat, l: Nat) -> Real:
            return trim(field(8 + u, f + 1, i, j, k, l), 1, c, 4)
        def X(f: Nat, i: Nat, j: Nat, k: Nat, l: Nat) -> Real:
            return X_0(i, j, k, l) if f == 0 else X_1(f - 1, i, j, k, l)
        @table(n(0, c, 0), n(0, c, 1), n(0, c, 2))
        def X3top_0(i: Nat, j: Nat, k: Nat) -> Nat:
            guess = min(n(0, c, 3), reach(8 + u, 0, c, 3, i, j, k))
            return guess if sum(0 if X_0(i, j, k, guess + t) == 0 else 1 for t in range(n(0, c, 3) - guess)) == 0 else n(0, c, 3)
        @table(m - 1, n(1, c, 0), n(1, c, 1), n(1, c, 2))
        def X3top_1(f: Nat, i: Nat, j: Nat, k: Nat) -> Nat:
            guess = min(n(f + 1, c, 3), reach(8 + u, f + 1, c, 3, i, j, k))
            return guess if sum(0 if X_1(f, i, j, k, guess + t) == 0 else 1 for t in range(n(f + 1, c, 3) - guess)) == 0 else n(f + 1, c, 3)
        @table(n(0, c, 0), n(0, c, 1), n(0, c, 2), n(0, c, 3))
        def X3_0(i: Nat, j: Nat, k: Nat, l: Nat) -> Real:
            return trim(sum(L(3, l, l + t) * X_0(i, j, k, l + t) for t in range(X3top_0(i, j, k) - l)), 1, c, 4)
        @table(m - 1, n(1, c, 0), n(1, c, 1), n(1, c, 2), n(1, c, 3))
        def X3_1(f: Nat, i: Nat, j: Nat, k: Nat, l: Nat) -> Real:
            return trim(sum(L(3, l, l + t) * X_1(f, i, j, k, l + t) for t in range(X3top_1(f, i, j, k) - l)), 1, c, 4)
        def X3(f: Nat, i: Nat, j: Nat, k: Nat, l: Nat) -> Real:
            return X3_0(i, j, k, l) if f == 0 else X3_1(f - 1, i, j, k, l)
        @table(n(0, c, 0), n(0, c, 1), n(0, c, 3))
        def X2top_0(i: Nat, j: Nat, l: Nat) -> Nat:
            guess = min(n(0, c, 2), reach(8 + u, 0, c, 2, i, j, l))
            return guess if sum(0 if X3_0(i, j, guess + t, l) == 0 else 1 for t in range(n(0, c, 2) - guess)) == 0 else n(0, c, 2)
        @table(m - 1, n(1, c, 0), n(1, c, 1), n(1, c, 3))
        def X2top_1(f: Nat, i: Nat, j: Nat, l: Nat) -> Nat:
            guess = min(n(f + 1, c, 2), reach(8 + u, f + 1, c, 2, i, j, l))
            return guess if sum(0 if X3_1(f, i, j, guess + t, l) == 0 else 1 for t in range(n(f + 1, c, 2) - guess)) == 0 else n(f + 1, c, 2)
        @table(n(0, c, 0), n(0, c, 1), n(0, c, 3), n(0, c, 2))
        def X2_0(i: Nat, j: Nat, l: Nat, k: Nat) -> Real:
            return trim(sum(L(2, k, k + t) * X3_0(i, j, k + t, l) for t in range(X2top_0(i, j, l) - k)), 1, c, 4)
        @table(m - 1, n(1, c, 0), n(1, c, 1), n(1, c, 3), n(1, c, 2))
        def X2_1(f: Nat, i: Nat, j: Nat, l: Nat, k: Nat) -> Real:
            return trim(sum(L(2, k, k + t) * X3_1(f, i, j, k + t, l) for t in range(X2top_1(f, i, j, l) - k)), 1, c, 4)
        def X2(f: Nat, i: Nat, j: Nat, k: Nat, l: Nat) -> Real:
            return X2_0(i, j, l, k) if f == 0 else X2_1(f - 1, i, j, l, k)
        @table(n(0, c, 0), n(0, c, 0), terms(c), u + 1)
        def U(i: Nat, p: Nat, e: Nat, v: Nat) -> Real:
            return weight(c, u, e, v) * moment(c, u, 0, i, p, e, v)
        @table(n(0, c, 1), n(0, c, 1), terms(c), u + 1)
        def V(j: Nat, r: Nat, e: Nat, v: Nat) -> Real:
            return moment(c, u, 1, j, r, e, v)
        @table(n(0, c, 0), n(0, c, 0), n(0, c, 1), n(0, c, 1))
        def M(i: Nat, p: Nat, j: Nat, r: Nat) -> Real:
            return sum(U(i, p, e, v) * V(j, r, e, v) for e in range(terms(c)) for v in range(u + 1)) if p <= i else 0
        @table(m, m, most)
        def part(f: Nat, g: Nat, i: Nat) -> Real:
            return sum((1 / 2 if p == i else 1) * sum(M(i, p, j, r) * sum((X2_0(i, j, l, k) if f == 0 else X2_1(f - 1, i, j, l, k)) * (X2_0(p, r, l, k) if g == 0 else X2_1(g - 1, p, r, l, k)) for l in range(min(n(f, c, 3), n(g, c, 3))) for k in range(min(n(f, c, 2), n(g, c, 2)))) for j in range(n(f, c, 1)) for r in range(n(g, c, 1))) for p in range(min(i + 1, n(g, c, 0)))) if i < n(f, c, 0) else 0
        def whole(f: Nat, g: Nat) -> Real:
            return sum(part(f, g, i) for i in range(n(f, c, 0)))
        return sum(wrong(c, 10 + u, f, g, whole(f, g) + whole(g, f)) for f in range(m) for g in range(m))
    return sum(square(3 * x + y) for x in range(3) for y in range(3)) + cross(9) + sum(coupled(u) if c % 3 == 0 else plain(u) for u in range(2))

assert all(cell(c) == 0 for c in range(cells))
```

The certificate's arrays, by value or by size: faces = [37, 6]; slab = [[0, 6, 9, 13], [0, 17, 19, 23], [0, 27, 29, 33]]; slabs = [[0, 3, 2, 4, 4], [0, 0, 0, 0, 0]]; drainPart: 3 × 3 × 4 × 59 × 14; count = [3, 3, 59, 4, 73, 4, 4]; size = [[34, 42, 43, 59, 51], [7, 11, 11, 15, 14]]; widest = [59, 15]; holes = [0, 3, 2, 4, 4]; power: 5 × 59; node: 3 × 5 × 59; byte0: 16450409; byte1: 16450409; byte2: 16450409; byte3: 16450409; middle: 16450409; highest: 16450409; start = [[0, 4296852, 8696010], [13095168, 13111338, 13127508], [13143678, 13159848, 13176018]]; offset = [2790, 3660, 3660]; scale: 2 × 4 × 5 × 59; generatorPart: 3 × 2 × 5 × 59 × 20; columns: 2 × 5 × 59; column: 2 × 5 × 59 × 59; faceStart: 3 × 37; faceShift: 3 × 37; faceLine: 37 × 3; faceKind: 37 × 3; which = [[0, 1, 2, 0], [3, 1, 4, 0], [3, 5, 4, 0]]; orientation: 3 × 3 × 4; base = [0, 1, 2, 0, 1, 2]; sign = [[1.0, 1.0, 1.0, 1.0, 1.0, 1.0], [1.0, 1.0, 1.0, 1.0, 1.0, 1.0], [1.0, 1.0, 1.0, -1.0, -1.0, -1.0]]; terms = [73, 73, 73]; degree = [0, 0, 0]; rootPart: 3 × 73 × 20; valuePart: 3 × 12 × 3 × 3 × 4; hull: 3 × 4 × 59 × 59 × 59; keep: 2 × 3 × 5.

## Proof

Comments that start with `-->` or `/->` are Lean's own output: what is new in the first goal and its hypotheses before the next tactic, apart from very long entries. In them, … is a subterm that hasn't changed since that goal or hypothesis was last shown.

```lean
/-! ## The fundamental domain, and Green's formula on it
The domain `0 < u < σ < 1`, `0 < v < τ < 1` is six simplices. Each is the image of the negative orthant. -/
noncomputable section
namespace Dot
open Real Set Filter Topology Function

abbrev W := Fin 4 → ℝ
abbrev Ω := Fin 6 × W
def Orth : Set W := Set.univ.pi fun _ => Iio 0
def ν : Measure W := Measure.pi fun _ => volume.restrict (Iio 0)
def ex (a w : W) : ℝ := exp (∑ d, a d * w d)
def step (i : Fin 4) : W := fun d => if i ≤ d then 1 else 0
/-- The four coordinates in increasing order. -/
def Y (w : W) (i : Fin 4) : ℝ := ex (step i) w
def jac : W := fun d => (d : ℕ) + 1
def μ : Measure Ω := ∑ c, (ν.withDensity fun w => ENNReal.ofReal (ex jac w)).map (Prod.mk c)
def pos : Fin 6 → Fin 4 → Fin 4 := ![![0,1,2,3], ![0,2,1,3], ![1,2,0,3], ![2,3,0,1], ![1,3,0,2], ![0,3,1,2]]
def idx : Fin 6 → Fin 4 → Fin 4 := ![![0,1,2,3], ![0,2,1,3], ![2,0,1,3], ![2,3,0,1], ![2,0,3,1], ![0,2,3,1]]
/-- `(u, σ, v, τ)`. -/
def X (ω : Ω) : W := fun k => Y ω.2 (pos ω.1 k)
/-- The cell across each face. -/
def nb : Fin 4 → Fin 6 → Fin 6 := ![![0,2,1,3,5,4], ![1,0,2,4,3,5], ![0,5,4,3,2,1], ![0,1,2,3,4,5]]
abbrev Wall (j : Fin 4) (c : Fin 6) : Prop := j ≠ 3 ∧ nb j c = c
def perm (c : Fin 6) : Fin 4 ≃ Fin 4 := ⟨idx c, pos c, by revert c; decide, by revert c; /-> ⊢ ∀ (c : Fin 6), RightInverse (pos c) (idx c) -/ decide⟩
@[simp] lemma pos_idx (c i) : pos c (idx c i) = i := (perm c).left_inv i
lemma sum_idx (c) (f : Fin 4 → ℝ) : ∑ i, f (idx c i) = ∑ k, f k := (perm c).sum_comp f

lemma ex_pos (a w) : 0 < ex a w := exp_pos _
lemma Y_pos (w i) : 0 < Y w i := exp_pos _
lemma ex_add (a b w) : ex (a + b) w = ex a w * ex b w := by
  simp [ex, ← exp_add, add_mul, Finset.sum_add_distrib]
@[fun_prop] lemma ex_cont (a) : Continuous (ex a) := by unfold ex; fun_prop
@[fun_prop] lemma Y_cont (i) : Continuous fun w => Y w i := ex_cont _
lemma X_cont (c) : Continuous fun w => X (c, w) := continuous_pi fun k => Y_cont (pos c k)
@[fun_prop] lemma X_meas : Measurable X := measurable_from_prod_countable_right fun c => (X_cont c).measurable
lemma mem_Orth {w} : w ∈ Orth ↔ ∀ d, w d < 0 := by simp [Orth]
lemma ex_mono {a b w : W} (hw : w ∈ Orth) (h : ∀ d, b d ≤ a d) : ex a w ≤ ex b w :=
  exp_le_exp.2 <| Finset.sum_le_sum fun d _ => mul_le_mul_of_nonpos_right (h d) (mem_Orth.1 hw d).le
lemma ex_le {a w : W} (hw : w ∈ Orth) (h : ∀ d, 0 ≤ a d) : ex a w ≤ 1 := by
  simpa [ex] using ex_mono (b := 0) hw h
lemma step_nonneg (i d) : 0 ≤ step i d := by unfold step; /-> ⊢ 0 ≤ if i ≤ d then 1 else 0 -/ split_ifs <;> norm_num
lemma Y_le {w} (hw : w ∈ Orth) (i) : Y w i ≤ 1 := ex_le hw (step_nonneg i)
lemma Y_mono {w} (hw : w ∈ Orth) {i j} (h : i ≤ j) : Y w i ≤ Y w j :=
  ex_mono hw fun d => by unfold step; /-> ⊢ (if j ≤ d then 1 else 0) ≤ if i ≤ d then 1 else 0 -/ split_ifs <;> first | omega | norm_num
lemma Y3 (w) : Y w 3 = exp (w 3) := by simp [Y, ex, step, Fin.sum_univ_four]
lemma Y2 (w) : Y w 2 = exp (w 2 + w 3) := by simp [Y, ex, step, Fin.sum_univ_four]
lemma Y1 (w) : Y w 1 = exp (w 1 + w 2 + w 3) := by simp [Y, ex, step, Fin.sum_univ_four]
lemma Y0 (w) : Y w 0 = exp (w 0 + w 1 + w 2 + w 3) := by simp [Y, ex, step, Fin.sum_univ_four]
lemma X_mem {c w} (hw : w ∈ Orth) : X (c, w) ∈ Icc (0 : W) 1 := ⟨fun _ => (Y_pos _ _).le, fun _ => Y_le hw _⟩
lemma Orth_meas : MeasurableSet Orth := MeasurableSet.univ_pi fun _ => measurableSet_Iio
lemma ν_eq : ν = volume.restrict Orth := (Measure.restrict_pi_pi _ _).symm
lemma ae_Orth : ∀ᵐ w ∂ν, w ∈ Orth := ν_eq ▸ ae_restrict_mem Orth_meas
lemma emb (c : Fin 6) : MeasurableEmbedding (Prod.mk c : W → Ω) := measurableEmbedding_prodMk_left c
lemma dens_meas : Measurable fun w => ENNReal.ofReal (ex jac w) := by fun_prop
lemma ae_μ {p : Ω → Prop} (h : ∀ c, ∀ᵐ w ∂ν, p (c, w)) : ∀ᵐ ω ∂μ, p ω :=
  ae_finsetSum_measure_iff.2 fun c _ => (emb c).ae_map_iff.2 ((withDensity_absolutelyContinuous _ _).ae_le (h c))
lemma ae_cell : ∀ᵐ ω ∂μ, ω.2 ∈ Orth := ae_μ fun _ => ae_Orth
lemma integrable_μ {f : Ω → ℝ} : Integrable f μ ↔ ∀ c, Integrable (fun w => ex jac w * f (c, w)) ν := by
  simp only [μ, integrable_finsetSum_measure, Finset.mem_univ, true_implies, (emb _).integrable_map_iff]
  --> ⊢ (∀ (i : Fin 6), Integrable (f ∘ Prod.mk i) (ν.withDensity fun w => ENNReal.ofReal (ex jac w))) ↔ …
  refine forall_congr' fun c => ?_
  --> c : Fin 6  ⊢ Integrable (f ∘ Prod.mk c) … ↔ …
  rw [integrable_withDensity_iff_integrable_smul' dens_meas (by simp)]
  --> ⊢ Integrable (fun x => (ENNReal.ofReal (ex jac x)).toReal • (f ∘ Prod.mk c) x) ν ↔ …
  simp [ENNReal.toReal_ofReal (ex_pos _ _).le]
lemma integral_μ {f : Ω → ℝ} (h : Integrable f μ) : ∫ ω, f ω ∂μ = ∑ c, ∫ w, ex jac w * f (c, w) ∂ν := by
  rw [μ, integral_finsetSum_measure (integrable_finsetSum_measure.1 h)]
  --> ⊢ ∑ i, ∫ (a : Ω), f a ∂Measure.map (Prod.mk i) (ν.withDensity fun w => ENNReal.ofReal (ex jac w)) = …
  refine Finset.sum_congr rfl fun c _ => ?_
  --> c : Fin 6;  x✝ : c ∈ Finset.univ
  --> ⊢ ∫ (a : Ω), f a ∂Measure.map (Prod.mk c) … = ∫ (w : W), ex jac w * f (c, w) ∂ν
  rw [(emb c).integral_map, integral_withDensity_eq_integral_toReal_smul dens_meas (by simp)]
  --> ⊢ ∫ (x : W), (ENNReal.ofReal (ex jac x)).toReal • f (c, x) ∂ν = ∫ (w : W), ex jac w * f (c, w) ∂ν
  simp [ENNReal.toReal_ofReal (ex_pos _ _).le]
lemma ex_integrable {a : W} (h : ∀ d, 0 < a d) : Integrable (ex a) ν := by
  unfold ex; simp only [exp_sum]
  --> ⊢ Integrable (fun w => ∏ x, rexp (a x * w x)) ν
  exact Integrable.fintype_prod (f := fun d x => exp (a d * x)) fun d =>
    (integrableOn_exp_mul_Iic (h d) 0).mono_set Iio_subset_Iic_self
lemma ex_integral {a : W} (h : ∀ d, 0 < a d) : ∫ w, ex a w ∂ν = ∏ d, 1 / a d := by
  simp only [ex, exp_sum, ν]
  --> ⊢ (∫ (w : W), ∏ x, rexp (a x * w x) ∂Measure.pi fun x => volume.restrict (Iio 0)) = ∏ d, 1 / a d
  rw [integral_fintype_prod_eq_prod fun d x => exp (a d * x)]
  --> ⊢ ∏ i, ∫ (x : ℝ) in Iio 0, rexp (a i * x) ∂volume = ∏ d, 1 / a d
  exact Finset.prod_congr rfl fun d _ => by rw [← integral_Iic_eq_integral_Iio, integral_exp_mul_Iic (h d)]; /-> d : Fin 4;  x✝ : d ∈ Finset.univ  ⊢ rexp (a d * 0) / a d = 1 / a d -/ simp
lemma jac_pos (d) : 0 < jac d := by unfold jac; /-> ⊢ 0 < ↑↑d + 1 -/ positivity
instance : IsFiniteMeasure μ :=
  (integrable_const_iff_isFiniteMeasure (one_ne_zero (α := ℝ))).1 <|
    integrable_μ.2 fun _ => (ex_integrable jac_pos).mul_const 1

/-- Measurable and bounded. -/
@[fun_prop] structure Bd (f : Ω → ℝ) : Prop where
  meas : Measurable f
  le : ∃ C, ∀ ω : Ω, ω.2 ∈ Orth → |f ω| ≤ C
@[fun_prop] lemma Bd.const (a : ℝ) : Bd fun _ => a := ⟨measurable_const, |a|, fun _ _ => le_rfl⟩
@[fun_prop] lemma Bd.add {f g} (hf : Bd f) (hg : Bd g) : Bd fun ω => f ω + g ω := by
  obtain ⟨mf, A, hA⟩ := hf; obtain ⟨mg, B, hB⟩ := hg
  --> mf : Measurable f;  A : ℝ;  hA : ∀ (ω : Ω), ω.2 ∈ Orth → |f ω| ≤ A;  mg : Measurable g;  B : ℝ
  --> hB : ∀ (ω : Ω), ω.2 ∈ Orth → |g ω| ≤ B
  exact ⟨mf.add mg, A + B, fun ω h => (abs_add_le _ _).trans (add_le_add (hA ω h) (hB ω h))⟩
@[fun_prop] lemma Bd.mul {f g} (hf : Bd f) (hg : Bd g) : Bd fun ω => f ω * g ω := by
  obtain ⟨mf, A, hA⟩ := hf; obtain ⟨mg, B, hB⟩ := hg
  --> mf : Measurable f;  A : ℝ;  hA : ∀ (ω : Ω), ω.2 ∈ Orth → |f ω| ≤ A;  mg : Measurable g;  B : ℝ
  --> hB : ∀ (ω : Ω), ω.2 ∈ Orth → |g ω| ≤ B
  refine ⟨mf.mul mg, A * B, fun ω h => ?_⟩
  --> ω : Ω;  h : ω.2 ∈ Orth  ⊢ |f ω * g ω| ≤ A * B
  rw [abs_mul]; /-> ⊢ |f ω| * |g ω| ≤ A * B -/ exact mul_le_mul (hA ω h) (hB ω h) (abs_nonneg _) ((abs_nonneg _).trans (hA ω h))
@[fun_prop] lemma Bd.neg {f} (hf : Bd f) : Bd fun ω => -f ω := by simpa using (Bd.const (-1)).mul hf
@[fun_prop] lemma Bd.sub {f g} (hf : Bd f) (hg : Bd g) : Bd fun ω => f ω - g ω := hf.add hg.neg
lemma Bd.sq {f} (hf : Bd f) : Bd fun ω => f ω ^ 2 := by simpa [pow_two] using hf.mul hf
lemma Bd.sum {ι} {s : Finset ι} {f : ι → Ω → ℝ} (h : ∀ i ∈ s, Bd (f i)) : Bd fun ω => ∑ i ∈ s, f i ω := by
  classical
  induction s using Finset.induction_on with
  --> h : ∀ i ∈ ∅, Bd (f i)  ⊢ Bd fun ω => ∑ i ∈ ∅, f i ω
  | empty => exact Bd.const 0
  | insert i s hi ih =>
    --> i : ι;  hi : i ∉ s;  ih : (∀ i ∈ s, Bd (f i)) → Bd fun ω => ∑ i ∈ s, f i ω
    --> h : ∀ i_1 ∈ insert i s, Bd (f i_1)  ⊢ Bd fun ω => ∑ i ∈ insert i s, f i ω
    simp only [Finset.sum_insert hi]; /-> ⊢ Bd fun ω => f i ω + ∑ i ∈ s, f i ω -/ exact (h i (by simp)).add (ih fun j hj => h j (by simp [hj]))
lemma Bd.mul_int {f g : Ω → ℝ} (hf : Bd f) (hg : Integrable g μ) : Integrable (fun ω => g ω * f ω) μ := by
  obtain ⟨mf, A, hA⟩ := hf
  --> mf : Measurable f;  A : ℝ;  hA : ∀ (ω : Ω), ω.2 ∈ Orth → |f ω| ≤ A
  exact hg.mul_bdd mf.aestronglyMeasurable (ae_cell.mono hA)
lemma Bd.int {f} (hf : Bd f) : Integrable f μ := by simpa using hf.mul_int (integrable_const 1)
lemma Bd.comp {F : Fin 6 → W → ℝ} (h : ∀ c, Continuous (F c)) : Bd fun ω => F ω.1 (X ω) := by
  refine ⟨measurable_from_prod_countable_right fun c => ((h c).comp (X_cont c)).measurable, ?_⟩
  --> ⊢ ∃ C, ∀ (ω : Ω), ω.2 ∈ Orth → |F ω.1 (X ω)| ≤ C
  obtain ⟨C, hC⟩ := (isCompact_Icc (a := (0 : W)) (b := 1)).exists_bound_of_continuousOn (continuous_pi h).continuousOn
  --> C : ℝ;  hC : ∀ x ∈ Icc 0 1, ‖fun i => F i x‖ ≤ C
  exact ⟨C, fun ω hω => (norm_le_pi_norm (fun c => F c (X ω)) ω.1).trans (hC _ (X_mem hω))⟩
lemma Bd.cell (a : Fin 6 → ℝ) : Bd fun ω => a ω.1 := Bd.comp (F := fun c _ => a c) fun _ => continuous_const
lemma Bd.ex {a : W} (h : ∀ d, 0 ≤ a d) : Bd fun ω => ex a ω.2 :=
  ⟨by fun_prop, 1, fun ω hω => by rw [abs_of_pos (ex_pos _ _)]; /-> ⊢ Dot.ex a ω.2 ≤ 1 -/ exact ex_le hω h⟩
lemma Bd.Y (i) : Bd fun ω => Y ω.2 i := Bd.ex (step_nonneg i)

/-- `f'` is the `j`-th partial derivative of `f`. -/
def PD (j : Fin 4) (f f' : W → ℝ) : Prop := ∀ w t, HasDerivAt (fun t => f (update w j t)) (f' (update w j t)) t
lemma PD.congr {j f f' g'} (h : PD j f f') (e : ∀ w, f' w = g' w) : PD j f g' := funext e ▸ h
lemma PD.ex (j a) : PD j (ex a) fun w => a j * ex a w := fun w t => by
  --> ⊢ HasDerivAt (fun t => Dot.ex a (update w j t)) ((fun w => a j * Dot.ex a w) (update w j t)) t
  have := (HasDerivAt.fun_sum (u := Finset.univ) fun d _ =>
    (hasDerivAt_pi.1 (hasDerivAt_update w j t) d).const_mul (a d)).exp
  --> this : HasDerivAt (fun x => rexp (∑ i, a i * update w j x i)) (rexp (∑ i, a i * update w j t i) * ∑ i, a i * Pi.single j 1 i) t
  exact this.congr_deriv (by simp [Dot.ex, Pi.single_apply, mul_comm])
lemma PD.mul {j f f' g g'} (hf : PD j f f') (hg : PD j g g') :
    PD j (fun w => f w * g w) fun w => f' w * g w + f w * g' w := fun w t => (hf w t).mul (hg w t)
lemma PD.smul {j f f'} (hf : PD j f f') (a : ℝ) : PD j (fun w => a * f w) fun w => a * f' w :=
  fun w t => (hf w t).const_mul a
lemma PD.add {j f f' g g'} (hf : PD j f f') (hg : PD j g g') : PD j (fun w => f w + g w) fun w => f' w + g' w :=
  fun w t => (hf w t).add (hg w t)
lemma PD.sum {ι j} {s : Finset ι} {f f' : ι → W → ℝ} (h : ∀ i ∈ s, PD j (f i) (f' i)) :
    PD j (fun w => ∑ i ∈ s, f i w) fun w => ∑ i ∈ s, f' i w := fun w t => HasDerivAt.fun_sum fun i hi => h i hi w t
lemma PD.integral {j f f'} (h : PD j f f') (i : Integrable f ν) (i' : Integrable f' ν) (z : ∀ w, w j = 0 → f w = 0) :
    ∫ w, f' w ∂ν = 0 := by
  have m := (measurePreserving_piFinSuccAbove (fun _ : Fin 4 => volume.restrict (Iio (0 : ℝ))) j).symm
  --> m : MeasurePreserving (⇑(MeasurableEquiv.piFinSuccAbove (fun x => ℝ) j).symm) ((volume.restrict (Iio 0)).prod (Measure.pi fun j => volume.restrict (Iio 0))) (Measure.pi fun x => volume.restrict (Iio 0))
  have a := (m.integrable_comp_emb (MeasurableEquiv.measurableEmbedding _)).2 i
  --> a : Integrable (f ∘ ⇑(MeasurableEquiv.piFinSuccAbove (fun x => ℝ) j).symm) ((volume.restrict (Iio 0)).prod (Measure.pi fun j => volume.restrict (Iio 0)))
  have a' := (m.integrable_comp_emb (MeasurableEquiv.measurableEmbedding _)).2 i'
  --> a' : Integrable (f' ∘ ⇑(MeasurableEquiv.piFinSuccAbove (fun x => ℝ) j).symm) ((volume.restrict (Iio 0)).prod (Measure.pi fun j => volume.restrict (Iio 0)))
  rw [ν, ← m.integral_comp']
  --> ⊢ ∫ (x : ℝ × (Fin 3 → ℝ)), f' ((MeasurableEquiv.piFinSuccAbove (fun x => ℝ) j).symm x) ∂(volume.restrict (Iio 0)).prod (Measure.pi fun j => volume.restrict (Iio 0)) = 0
  refine (integral_prod_symm _ a').trans (integral_eq_zero_of_ae ?_)
  --> ⊢ (fun y => ∫ (x : ℝ) in Iio 0, (f' ∘ ⇑…) (x, y)) =ᵐ[Measure.pi fun j => volume.restrict (Iio 0)] 0
  filter_upwards [a.prod_left_ae, a'.prod_left_ae] with y b b'
  --> y : Fin 3 → ℝ
  --> b : Integrable (fun x => (f ∘ ⇑(MeasurableEquiv.piFinSuccAbove (fun x => ℝ) j).symm) (x, y)) (volume.restrict (Iio 0))
  --> b' : Integrable (fun x => (f' ∘ ⇑(MeasurableEquiv.piFinSuccAbove (fun x => ℝ) j).symm) (x, y)) (volume.restrict (Iio 0))
  --> ⊢ ∫ (x : ℝ) in Iio 0, (f' ∘ ⇑(MeasurableEquiv.piFinSuccAbove (fun x => ℝ) j).symm) (x, y) = 0 y
  have d : ∀ t ∈ Iic (0 : ℝ), HasDerivAt (fun t => f (j.insertNth t y)) (f' (j.insertNth t y)) t := fun t _ => by
    --> t : ℝ;  x✝ : t ∈ Iic 0  ⊢ HasDerivAt (fun t => f (j.insertNth t y)) (f' (j.insertNth t y)) t
    simpa using h (j.insertNth 0 y) t
  have c := (integrableOn_Iic_iff_integrableOn_Iio (b := (0 : ℝ))).2 b
  --> c : IntegrableOn (fun x => (f ∘ ⇑(MeasurableEquiv.piFinSuccAbove (fun x => ℝ) j).symm) (x, y)) (Iic 0) volume
  have c' := (integrableOn_Iic_iff_integrableOn_Iio (b := (0 : ℝ))).2 b'
  --> c' : IntegrableOn (fun x => (f' ∘ ⇑(MeasurableEquiv.piFinSuccAbove (fun x => ℝ) j).symm) (x, y)) (Iic 0) volume
  have := integral_Iic_of_hasDerivAt_of_tendsto' d c' (tendsto_zero_of_hasDerivAt_of_integrableOn_Iic d c' c)
  --> this : ∫ (x : ℝ) in Iic 0, f' (j.insertNth x y) = f (j.insertNth 0 y) - 0
  rw [z _ (by simp), integral_Iic_eq_integral_Iio, sub_zero] at this
  --> this : ∫ (t : ℝ) in Iio 0, f' (j.insertNth t y) = 0
  exact this

/-- `f` is continuous, vanishes on the walls, and has the bounded gradient `G` in each cell. -/
structure Adm (f : Ω → ℝ) (G : Fin 4 → Ω → ℝ) : Prop where
  bd : Bd f
  bdG : ∀ i, Bd (G i)
  pd : ∀ c j, PD j (fun w => f (c, w)) fun w => ∑ i, step i j * Y w i * G i (c, w)
  glue : ∀ j c w, w j = 0 → f (nb j c, w) = f (c, w)
  wall : ∀ j c w, w j = 0 → Wall j c → f (c, w) = 0
/-- `d` is minus the divergence of `p`. -/
structure Flux (p : Fin 4 → Ω → ℝ) (d : Ω → ℝ) : Prop where
  bd : ∀ i, Bd (p i)
  int : Integrable d μ
  green : ∀ f G, Adm f G → ∫ ω, ∑ i, p i ω * G i ω ∂μ = ∫ ω, d ω * f ω ∂μ

theorem flux_of {P P' p : Fin 4 → Ω → ℝ} {d : Ω → ℝ} (iP : ∀ j, Integrable (P j) μ) (iP' : ∀ j, Integrable (P' j) μ)
    (hd : ∀ c j, PD j (fun w => P j (c, w)) fun w => P' j (c, w))
    (glue : ∀ j c w, w j = 0 → ¬Wall j c → P j (nb j c, w) = -P j (c, w)) (bd : ∀ i, Bd (p i))
    (ep : ∀ i ω, p i ω = Y ω.2 i * ∑ j, step i j * P j ω) (ed : ∀ ω, d ω = -∑ j, (jac j * P j ω + P' j ω)) : Flux p d := by
  have iD : ∀ j, Integrable (fun ω => jac j * P j ω + P' j ω) μ := fun j => ((iP j).const_mul _).add (iP' j)
  have id : Integrable d μ := by rw [funext ed]; /-> ⊢ Integrable (fun x => -∑ j, (jac j * P j x + P' j x)) μ -/ exact (integrable_finsetSum _ fun j _ => iD j).neg
  refine ⟨bd, id, fun f G h => ?_⟩
  --> f : Ω → ℝ;  G : Fin 4 → Ω → ℝ;  h : Adm f G
  --> ⊢ ∫ (ω : Ω), ∑ i, p i ω * G i ω ∂μ = ∫ (ω : Ω), d ω * f ω ∂μ
  let T j (ω : Ω) := (jac j * P j ω + P' j ω) * f ω + P j ω * ∑ i, step i j * Y ω.2 i * G i ω
  have iT : ∀ j, Integrable (T j) μ := fun j => (h.bd.mul_int (iD j)).add
    ((Bd.sum fun i _ => ((Bd.const _).mul (Bd.Y i)).mul (h.bdG i)).mul_int (iP j))
  have z : ∀ j, ∫ ω, T j ω ∂μ = 0 := fun j => by
    --> j : Fin 4  ⊢ ∫ (ω : Ω), T j ω ∂μ = 0
    rw [integral_μ (iT j), ← integral_finsetSum _ fun c _ => integrable_μ.1 (iT j) c]
    --> ⊢ ∫ (a : W), ∑ i, ex jac a * T j (i, a) ∂ν = 0
    refine PD.integral (j := j) (f := fun w => ∑ c, ex jac w * (P j (c, w) * f (c, w))) ?_
      (integrable_finsetSum _ fun c _ => integrable_μ.1 (h.bd.mul_int (iP j)) c)
      (integrable_finsetSum _ fun c _ => integrable_μ.1 (iT j) c) fun w hw => ?_
    --> ⊢ PD j (fun w => ∑ c, ex jac w * (P j (c, w) * f (c, w))) fun a => ∑ i, ex jac a * T j (i, a)
    · exact PD.sum fun c _ => ((PD.ex j jac).mul ((hd c j).mul (h.pd c j))).congr fun w => by simp only [T]; /-> c : Fin 6;  x✝ : c ∈ Finset.univ;  w : W  ⊢ jac j * ex jac w * (P j (c, w) * f (c, w)) + ex jac w * (P' j (c, w) * f (c, w) + P j (c, w) * ∑ i, step i j * Y w i * G i (c, w)) = ex jac w * ((jac j * P j (c, w) + P' j (c, w)) * f (c, w) + P j (c, w) * ∑ i, step i j * Y w i * G i (c, w)) -/ ring
    --> w : W;  hw : w j = 0  ⊢ ∑ c, ex jac w * (P j (c, w) * f (c, w)) = 0
    · have inv : Involutive (nb j) := by unfold Involutive; clear * -; revert j; /-> ⊢ ∀ (j : Fin 4) (x : Fin 6), nb j (nb j x) = x -/ decide
      have e : ∀ c, P j (nb j c, w) * f (nb j c, w) = -(P j (c, w) * f (c, w)) := fun c => by
        --> c : Fin 6  ⊢ P j (nb j c, w) * f (nb j c, w) = -(P j (c, w) * f (c, w))
        rw [h.glue j c w hw]
        --> ⊢ P j (nb j c, w) * f (c, w) = -(P j (c, w) * f (c, w))
        by_cases hc : Wall j c
        --> hc : Wall j c
        · simp [h.wall j c w hw hc]
        --> hc : ¬Wall j c
        · rw [glue j c w hw hc, neg_mul]
      have := inv.bijective.sum_comp fun c => ex jac w * (P j (c, w) * f (c, w))
      --> this : ∑ i, ex jac w * (P j (nb j i, w) * f (nb j i, w)) = ∑ i, ex jac w * (P j (i, w) * f (i, w))
      simp only [e, mul_neg, Finset.sum_neg_distrib] at this
      --> this : -∑ x, ex jac w * (P j (x, w) * f (x, w)) = ∑ i, ex jac w * (P j (i, w) * f (i, w))
      linarith
  rw [← sub_eq_zero, ← integral_sub (Bd.sum fun i _ => (bd i).mul (h.bdG i)).int (h.bd.mul_int id),
    ← Finset.sum_eq_zero (s := Finset.univ) fun j _ => z j, ← integral_finsetSum _ fun j _ => iT j]
  --> ⊢ ∫ (a : Ω), ∑ i, p i a * G i a - d a * f a ∂μ = ∫ (a : Ω), ∑ i, T i a ∂μ
  congr 1; ext ω; simp only [T, ep, ed, Fin.sum_univ_four]; /-> ω : Ω  ⊢ (long) -/ ring

def pd (k : Fin 4) (F : W → ℝ) (y : W) : ℝ := fderiv ℝ F y (Pi.single k 1)
def grad (F : W → ℝ) (i : Fin 4) (ω : Ω) : ℝ := pd (idx ω.1 i) F (X ω)
abbrev Smooth {E : Type} [NormedAddCommGroup E] [NormedSpace ℝ E] (F : E → ℝ) : Prop := ContDiff ℝ (⊤ : ℕ∞) F
lemma Smooth.diff {E : Type} [NormedAddCommGroup E] [NormedSpace ℝ E] {F : E → ℝ} (h : Smooth F) : Differentiable ℝ F :=
  h.differentiable (by simp)
lemma pd_spec {F : W → ℝ} (h : Smooth F) (k) : PD k F (pd k F) := fun w t =>
  (h.diff _).hasFDerivAt.comp_hasDerivAt t (hasDerivAt_update w k t)
lemma pd_eq {F F' : W → ℝ} {k} (h : Smooth F) (d : PD k F F') (y) : pd k F y = F' y := by
  simpa using (pd_spec h k y (y k)).unique (d y (y k))
lemma grad_bd {F : W → ℝ} (h : Smooth F) (i) : Bd (grad F i) :=
  Bd.comp (F := fun c => pd (idx c i) F) fun _ => (h.continuous_fderiv (by simp)).clm_apply continuous_const
lemma chain {F : W → ℝ} (h : Smooth F) (c j) :
    PD j (fun w => F (X (c, w))) fun w => ∑ i, step i j * Y w i * grad F i (c, w) := fun w t => by
  --> ⊢ HasDerivAt (fun t => (fun w => F (X (c, w))) (update w j t)) ((fun w => ∑ i, step i j * Y w i * grad F i (c, w)) (update w j t)) t
  have a : HasDerivAt (fun t => X (c, update w j t)) (∑ k, (step (pos c k) j * Y (update w j t) (pos c k)) • (Pi.single k 1 : W)) t :=
    hasDerivAt_pi.2 fun k => (PD.ex j (step (pos c k)) w t).congr_deriv (by simp [Pi.single_apply, Y])
  refine ((h.diff _).hasFDerivAt.comp_hasDerivAt t a).congr_deriv ?_
  --> ⊢ (fderiv ℝ F (X (c, update w j t))) (∑ k, (step (pos c k) j * Y (update w j t) (pos c k)) • Pi.single k 1) = … (update w j t)
  rw [map_sum, ← sum_idx c]; /-> ⊢ ∑ i, (fderiv ℝ F (X (c, update w j t))) ((step (pos c (idx c i)) j * Y (update w j t) (pos c (idx c i))) • Pi.single (idx c i) 1) = … -/ simp [grad, pd]
lemma Y_face {w : W} {j} (hw : w j = 0) (hj : j ≠ 3) : Y w (j + 1) = Y w j := by
  fin_cases j <;> simp_all [Y0, Y1, Y2, Y3]
abbrev Same (j a b : Fin 4) : Prop := a = b ∨ j ≠ 3 ∧ (a = j ∧ b = j + 1 ∨ a = j + 1 ∧ b = j)
lemma Y_same {w : W} {j a b} (hw : w j = 0) (h : Same j a b) : Y w a = Y w b := by
  rcases h with h | ⟨hj, ⟨h, h'⟩ | ⟨h, h'⟩⟩
  --> h : a = b
  · rw [h]
  --> hj : j ≠ 3;  h : a = j;  h' : b = j + 1
  all_goals rw [h, h', Y_face hw hj]
lemma X_face {w : W} {j} (hw : w j = 0) (c) : X (nb j c, w) = X (c, w) :=
  funext fun k => Y_same hw ((by decide : ∀ j c k, Same j (pos (nb j c) k) (pos c k)) j c k)
lemma adm_smooth {F : W → ℝ} (h : Smooth F) (z : ∀ y, y 0 = y 1 ∨ y 2 = y 3 → F y = 0) : Adm (fun ω => F (X ω)) (grad F) :=
  ⟨Bd.comp (F := fun _ => F) fun _ => h.continuous, grad_bd h, chain h, fun j c w hw => by rw [X_face hw],
    fun j c w hw hc => z _ <| ((by decide : ∀ j c, Wall j c → Same j (pos c 0) (pos c 1) ∨ Same j (pos c 2) (pos c 3))
      j c hc).imp (Y_same hw) (Y_same hw)⟩

lemma flux_smooth {A : Fin 4 → W → ℝ} (h : ∀ k, Smooth (A k)) (h0 : ∀ k, ∃ C, ∀ y, |A k y| ≤ C * |y k|)
    (h1 : ∀ k y, y k = 1 → A k y = 0) : Flux (fun i ω => A (idx ω.1 i) (X ω)) fun ω => -∑ k, pd k (A k) (X ω) := by
  have bA : ∀ i, Bd fun ω => A (idx ω.1 i) (X ω) := fun i => Bd.comp (F := fun c => A (idx c i)) fun _ => (h _).continuous
  let Q i (ω : Ω) := A (idx ω.1 i) (X ω) / Y ω.2 i
  let Q' i j (ω : Ω) := ∑ l, step l j * Y ω.2 l / Y ω.2 i * grad (A (idx ω.1 i)) l ω - step i j * Q i ω
  choose C hC using h0
  --> C : Fin 4 → ℝ;  hC : ∀ (k : Fin 4) (y : W), |A k y| ≤ C k * |y k|
  have bQ : ∀ i, Bd (Q i) := fun i => ⟨(bA i).meas.div (Bd.Y i).meas, ‖C‖, fun ω _ => by
    --> i : Fin 4;  ω : Ω;  x✝ : ω.2 ∈ Orth  ⊢ |Q i ω| ≤ ‖C‖
    refine le_trans ?_ ((le_abs_self _).trans (norm_le_pi_norm C (idx ω.1 i)))
    --> ⊢ |Q i ω| ≤ C (idx ω.1 i)
    rw [abs_div, div_le_iff₀ (abs_pos.2 (Y_pos _ _).ne')]; /-> ⊢ |A (idx ω.1 i) (X ω)| ≤ C (idx ω.1 i) * |Y ω.2 i| -/ simpa [X] using hC (idx ω.1 i) (X ω)⟩
  have bQ' : ∀ i j, j ≤ i → Bd (Q' i j) := fun i j hj => by
    --> i j : Fin 4;  hj : j ≤ i  ⊢ Bd (Q' i j)
    refine Bd.sub (Bd.sum fun l _ => Bd.mul ⟨((Bd.Y l).meas.const_mul _).div (Bd.Y i).meas, 1, fun ω hω => ?_⟩ ?_) ((Bd.const _).mul (bQ i))
    --> l : Fin 4;  x✝ : l ∈ Finset.univ;  ω : Ω;  hω : ω.2 ∈ Orth  ⊢ |step l j * Y ω.2 l / Y ω.2 i| ≤ 1
    · unfold step; split_ifs with hl
      --> hl : l ≤ j  ⊢ |1 * Y ω.2 l / Y ω.2 i| ≤ 1
      · rw [one_mul, abs_of_pos (div_pos (Y_pos _ _) (Y_pos _ _)), div_le_one (Y_pos _ _)]; /-> ⊢ Y ω.2 l ≤ Y ω.2 i -/ exact Y_mono hω (hl.trans hj)
      --> hl : ¬l ≤ j  ⊢ |0 * Y ω.2 l / Y ω.2 i| ≤ 1
      · simp
    --> l : Fin 4;  x✝ : l ∈ Finset.univ  ⊢ Bd fun ω => grad (A (idx ω.1 i)) l ω
    · exact Bd.comp (F := fun c => pd (idx c l) (A (idx c i))) fun _ => ((h _).continuous_fderiv (by simp)).clm_apply continuous_const
  have dQ : ∀ c i j, PD j (fun w => Q i (c, w)) fun w => Q' i j (c, w) := fun c i j w t => by
    --> c : Fin 6;  i j : Fin 4;  w : Fin 4 → ℝ;  t : ℝ
    --> ⊢ HasDerivAt (fun t => (fun w => Q i (c, w)) (update w j t)) ((fun w => Q' i j (c, w)) (update w j t)) t
    have y : PD j (fun w => Y w i) fun w => step i j * Y w i := PD.ex j _
    have := (Y_pos (update w j t) i).ne'
    --> this : Y (update w j t) i ≠ 0
    refine ((chain (h (idx c i)) c j w t).div (y w t) this).congr_deriv ?_
    --> ⊢ ((fun w => ∑ i_1, step i_1 j * Y w i_1 * grad (A (idx c i)) i_1 (c, w)) (update w j t) * (fun w => Y w i) (update w j t) - (fun w => A (idx c i) (X (c, w))) (update w j t) * (fun w => step i j * Y w i) (update w j t)) / (fun w => Y w i) (update w j t) ^ 2 = (fun w => Q' i j (c, w)) (update w j t)
    simp only [Q', Q, Fin.sum_univ_four]; field_simp
  refine flux_of (P := fun j ω => if j = 3 then Q j ω else Q j ω - Q (j + 1) ω)
    (P' := fun j ω => if j = 3 then Q' j j ω else Q' j j ω - Q' (j + 1) j ω) (fun j => ?_) (fun j => ?_) (fun c j => ?_)
    (fun j c w hw hc => ?_) bA (fun i ω => ?_) fun ω => ?_
  --> j : Fin 4  ⊢ Integrable (fun ω => if j = 3 then Q j ω else Q j ω - Q (j + 1) ω) μ
  · split_ifs; /-> h✝ : j = 3  ⊢ Integrable (fun ω => Q j ω) μ -/ exacts [(bQ _).int, ((bQ _).sub (bQ _)).int]
  --> j : Fin 4  ⊢ Integrable (fun ω => if j = 3 then Q' j j ω else Q' j j ω - Q' (j + 1) j ω) μ
  · split_ifs; /-> h✝ : j = 3  ⊢ Integrable (fun ω => Q' j j ω) μ -/ exacts [(bQ' _ _ le_rfl).int, ((bQ' _ _ le_rfl).sub (bQ' _ _ (by omega))).int]
  --> c : Fin 6;  j : Fin 4
  --> ⊢ PD j (fun w => if j = 3 then Q j (c, w) else Q j (c, w) - Q (j + 1) (c, w)) fun w => if j = 3 then Q' j j (c, w) else Q' j j (c, w) - Q' (j + 1) j (c, w)
  · split_ifs; /-> h✝ : j = 3  ⊢ PD j (fun w => Q j (c, w)) fun w => Q' j j (c, w) -/ exacts [dQ _ _ _, fun w t => (dQ _ _ _ w t).sub (dQ _ _ _ w t)]
  --> j : Fin 4;  c : Fin 6;  w : W;  hw : w j = 0;  hc : ¬Wall j c
  --> ⊢ (if j = 3 then Q j (nb j c, w) else Q j (nb j c, w) - Q (j + 1) (nb j c, w)) = -if j = 3 then Q j (c, w) else Q j (c, w) - Q (j + 1) (c, w)
  · split_ifs with hj
    --> hj : j = 3  ⊢ Q j (nb j c, w) = -Q j (c, w)
    · have : ∀ c, Q j (c, w) = 0 := fun c => by subst hj; simp only [Q]; /-> hw : w 3 = 0;  hc : ¬Wall 3 c✝  ⊢ A (idx c 3) (X (c, w)) / Y w 3 = 0 -/ rw [h1 _ _ (by simp [X, Y3, hw]), zero_div]
      simp [this]
    --> hj : ¬j = 3  ⊢ Q j (nb j c, w) - Q (j + 1) (nb j c, w) = -(Q j (c, w) - Q (j + 1) (c, w))
    · obtain ⟨a, b⟩ := (by decide : ∀ j c, ¬Wall j c → j ≠ 3 → idx (nb j c) j = idx c (j + 1) ∧ idx (nb j c) (j + 1) = idx c j) j c hc hj
      --> a : idx (nb j c) j = idx c (j + 1);  b : idx (nb j c) (j + 1) = idx c j
      simp only [Q, X_face hw, Y_face hw hj, a, b]; /-> ⊢ A (idx c (j + 1)) (X (c, w)) / Y w j - A (idx c j) (X (c, w)) / Y w j = -(A (idx c j) (X (c, w)) / Y w j - A (idx c (j + 1)) (X (c, w)) / Y w j) -/ ring
  --> i : Fin 4;  ω : Ω
  --> ⊢ A (idx ω.1 i) (X ω) = Y ω.2 i * ∑ j, step i j * if j = 3 then Q j ω else Q j ω - Q (j + 1) ω
  · have : A (idx ω.1 i) (X ω) = Y ω.2 i * Q i ω := (mul_div_cancel₀ _ (Y_pos _ _).ne').symm
    rw [this]; congr 1; /-> ⊢ Q i ω = ∑ j, step i j * if j = 3 then Q j ω else Q j ω - Q (j + 1) ω -/ fin_cases i <;> simp [Fin.sum_univ_four, step]
  --> ω : Ω
  --> ⊢ -∑ k, pd k (A k) (X ω) = -∑ j, ((jac j * if j = 3 then Q j ω else Q j ω - Q (j + 1) ω) + if j = 3 then Q' j j ω else Q' j j ω - Q' (j + 1) j ω)
  · rw [← sum_idx ω.1]
    --> ⊢ -∑ i, pd (idx ω.1 i) (A (idx ω.1 i)) (X ω) = …
    have := fun i => (Y_pos ω.2 i).ne'
    --> this : ∀ (i : Fin 4), Y ω.2 i ≠ 0
    simp [Fin.sum_univ_four, Q', step, jac, grad, this]; ring

lemma length_pos : 0 < length := by norm_num [length]
lemma width_pos : 0 < width := by norm_num [width]
def κ : W := ![1 / length ^ 2, 1 / length ^ 2, 1 / width ^ 2, 1 / width ^ 2]
lemma κ_pos (k) : 0 < κ k := by fin_cases k <;> simp [κ, length_pos, width_pos]
def kin (G G' : Fin 4 → Ω → ℝ) (ω : Ω) : ℝ := ∑ i, κ (idx ω.1 i) * G i ω * G' i ω
lemma kin_bd {G G'} (h : ∀ i, Bd (G i)) (h' : ∀ i, Bd (G' i)) : Bd (kin G G') :=
  Bd.sum fun i _ => ((Bd.cell fun c => κ (idx c i)).mul (h i)).mul (h' i)
lemma kin_nonneg (G ω) : 0 ≤ kin G G ω :=
  Finset.sum_nonneg fun i _ => by rw [mul_assoc]; /-> ⊢ 0 ≤ κ (idx ω.1 i) * (G i ω * G i ω) -/ exact mul_nonneg (κ_pos _).le (mul_self_nonneg _)

/-- The admissible functions, with their gradients. -/
def H : Submodule ℝ ((Ω → ℝ) × (Fin 4 → Ω → ℝ)) where
  carrier := {f | Adm f.1 f.2}
  zero_mem' := ⟨Bd.const 0, fun _ => Bd.const 0, fun c j w t => by simpa using hasDerivAt_const t (0 : ℝ), by simp, by simp⟩
  add_mem' f g := ⟨f.bd.add g.bd, fun i => (f.bdG i).add (g.bdG i),
    fun c j => ((f.pd c j).add (g.pd c j)).congr fun w => by simp [mul_add, Finset.sum_add_distrib],
    fun j c w h => by simp [f.glue j c w h, g.glue j c w h], fun j c w h hc => by simp [f.wall j c w h hc, g.wall j c w h hc]⟩
  smul_mem' a _ f := ⟨(Bd.const a).mul f.bd, fun i => (Bd.const a).mul (f.bdG i),
    fun c j => ((f.pd c j).smul a).congr fun w => by simp [Fin.sum_univ_four]; /-> ⊢ a * (step 0 j * Y w 0 * x✝.2 0 (c, w) + step 1 j * Y w 1 * x✝.2 1 (c, w) + step 2 j * Y w 2 * x✝.2 2 (c, w) + step 3 j * Y w 3 * x✝.2 3 (c, w)) = step 0 j * Y w 0 * (a * x✝.2 0 (c, w)) + step 1 j * Y w 1 * (a * x✝.2 1 (c, w)) + step 2 j * Y w 2 * (a * x✝.2 2 (c, w)) + step 3 j * Y w 3 * (a * x✝.2 3 (c, w)) -/ ring,
    fun j c w h => by simp [f.glue j c w h], fun j c w h hc => by simp [f.wall j c w h hc]⟩
lemma adm (f : H) : Adm f.1.1 f.1.2 := f.2
/-- The overlap. -/
def BN : H →ₗ[ℝ] H →ₗ[ℝ] ℝ := LinearMap.mk₂ ℝ (fun f g => ∫ ω, f.1.1 ω * g.1.1 ω ∂μ)
  (fun f f' g => by rw [← integral_add ((adm f).bd.mul (adm g).bd).int ((adm f').bd.mul (adm g).bd).int]; /-> ⊢ ∫ (ω : Ω), (↑(f + f')).1 ω * (↑g).1 ω ∂μ = ∫ (a : Ω), (↑f).1 a * (↑g).1 a + (↑f').1 a * (↑g).1 a ∂μ -/ simp [add_mul])
  (fun a f g => by simp [mul_assoc, integral_const_mul])
  (fun f g g' => by rw [← integral_add ((adm f).bd.mul (adm g).bd).int ((adm f).bd.mul (adm g').bd).int]; /-> ⊢ ∫ (ω : Ω), (↑f).1 ω * (↑(g + g')).1 ω ∂μ = ∫ (a : Ω), (↑f).1 a * (↑g).1 a + (↑f).1 a * (↑g').1 a ∂μ -/ simp [mul_add])
  (fun a f g => by simp [mul_left_comm _ a, integral_const_mul])
lemma kin_int (f g : H) : Integrable (kin f.1.2 g.1.2) μ := (kin_bd (adm f).bdG (adm g).bdG).int
/-- The kinetic energy. -/
def BK : H →ₗ[ℝ] H →ₗ[ℝ] ℝ := LinearMap.mk₂ ℝ (fun f g => ∫ ω, kin f.1.2 g.1.2 ω ∂μ)
  (fun f f' g => by rw [← integral_add (kin_int _ _) (kin_int _ _)]; congr 1; ext ω; simp [kin, Fin.sum_univ_four]; ring)
  (fun a f g => by rw [← integral_smul]; congr 1; ext ω; simp [kin, Fin.sum_univ_four]; /-> ω : Ω  ⊢ κ (idx ω.1 0) * (a * (↑f).2 0 ω) * (↑g).2 0 ω + κ (idx ω.1 1) * (a * (↑f).2 1 ω) * (↑g).2 1 ω + κ (idx ω.1 2) * (a * (↑f).2 2 ω) * (↑g).2 2 ω + κ (idx ω.1 3) * (a * (↑f).2 3 ω) * (↑g).2 3 ω = a * (κ (idx ω.1 0) * (↑f).2 0 ω * (↑g).2 0 ω + κ (idx ω.1 1) * (↑f).2 1 ω * (↑g).2 1 ω + κ (idx ω.1 2) * (↑f).2 2 ω * (↑g).2 2 ω + κ (idx ω.1 3) * (↑f).2 3 ω * (↑g).2 3 ω) -/ ring)
  (fun f g g' => by rw [← integral_add (kin_int _ _) (kin_int _ _)]; congr 1; ext ω; simp [kin, Fin.sum_univ_four]; ring)
  (fun a f g => by rw [← integral_smul]; congr 1; ext ω; simp [kin, Fin.sum_univ_four]; /-> ω : Ω  ⊢ κ (idx ω.1 0) * (↑f).2 0 ω * (a * (↑g).2 0 ω) + κ (idx ω.1 1) * (↑f).2 1 ω * (a * (↑g).2 1 ω) + κ (idx ω.1 2) * (↑f).2 2 ω * (a * (↑g).2 2 ω) + κ (idx ω.1 3) * (↑f).2 3 ω * (a * (↑g).2 3 ω) = a * (κ (idx ω.1 0) * (↑f).2 0 ω * (↑g).2 0 ω + κ (idx ω.1 1) * (↑f).2 1 ω * (↑g).2 1 ω + κ (idx ω.1 2) * (↑f).2 2 ω * (↑g).2 2 ω + κ (idx ω.1 3) * (↑f).2 3 ω * (↑g).2 3 ω) -/ ring)
lemma BN_eq (f g : H) : BN f g = ∫ ω, f.1.1 ω * g.1.1 ω ∂μ := rfl
lemma BK_eq (f g : H) : BK f g = ∫ ω, kin f.1.2 g.1.2 ω ∂μ := rfl
lemma BN_comm (f g) : BN f g = BN g f := by simp [BN_eq, mul_comm]
lemma BK_comm (f g) : BK f g = BK g f := by
  simp only [BK_eq, kin]; congr 1; ext ω; /-> ω : Ω  ⊢ ∑ i, κ (idx ω.1 i) * (↑f).2 i ω * (↑g).2 i ω = ∑ i, κ (idx ω.1 i) * (↑g).2 i ω * (↑f).2 i ω -/ exact Finset.sum_congr rfl fun _ _ => by ring
lemma BN_nonneg (f) : 0 ≤ BN f f := integral_nonneg fun _ => mul_self_nonneg _
lemma BK_nonneg (f) : 0 ≤ BK f f := integral_nonneg (kin_nonneg _)
end Dot
end
/-! ## The base problem: the free modes, their completeness, and the gap above the low ones -/
noncomputable section
namespace Dot
open Real Set Filter Topology Function

def cp (n : Fin 4 → ℕ) (y : W) : ℝ := ∏ k, cos (n k * π * y k)
def lam (n : Fin 4 → ℕ) : ℝ := ∑ k, κ k * (n k * π) ^ 2
lemma cp_smooth (n) : Smooth (cp n) := by unfold cp Smooth; /-> ⊢ ContDiff ℝ ↑⊤ fun y => ∏ k, cos (↑(n k) * π * y k) -/ fun_prop
def Eig (l : ℝ) (F : W → ℝ) : Prop :=
  Smooth F ∧ ∀ f : H, ∫ ω, kin (grad F) f.1.2 ω ∂μ = l * ∫ ω, F (X ω) * f.1.1 ω ∂μ
lemma cp_eig (n) : Eig (lam n) (cp n) := by
  let R k (y : W) := ∏ l ∈ Finset.univ.erase k, cos (n l * π * y l)
  have hR : ∀ k y t, R k (update y k t) = R k y := fun k y t =>
    Finset.prod_congr rfl fun l hl => by rw [update_of_ne (Finset.ne_of_mem_erase hl)]
  have e : ∀ k y, cp n y = cos (n k * π * y k) * R k y := fun k y =>
    (Finset.mul_prod_erase _ (fun l => cos (n l * π * y l)) (Finset.mem_univ k)).symm
  let A k (y : W) := -(κ k * (n k * π)) * (sin (n k * π * y k) * R k y)
  have sA : ∀ k, Smooth (A k) := fun k => by simp only [A, R, Smooth]; /-> k : Fin 4  ⊢ ContDiff ℝ ↑⊤ fun y => -(κ k * (↑(n k) * π)) * (sin (↑(n k) * π * y k) * ∏ l ∈ Finset.univ.erase k, cos (↑(n l) * π * y l)) -/ fun_prop
  have d1 : ∀ k y, κ k * pd k (cp n) y = A k y := fun k y => by
    --> k : Fin 4;  y : W  ⊢ κ k * pd k (cp n) y = A k y
    rw [pd_eq (F' := fun y => -sin (n k * π * y k) * (n k * π * 1) * R k y) (cp_smooth n) fun w t => by
      --> w : Fin 4 → ℝ;  t : ℝ
      --> ⊢ HasDerivAt (fun t => cp n (update w k t)) ((fun y => -sin (↑(n k) * π * y k) * (↑(n k) * π * 1) * R k y) (update w k t)) t
      simp only [e k, hR, update_self]; /-> ⊢ HasDerivAt (fun t => cos (↑(n k) * π * t) * R k w) (-sin (↑(n k) * π * t) * (↑(n k) * π * 1) * R k w) t -/ exact (((hasDerivAt_id' t).const_mul _).cos).mul_const _]
    --> ⊢ κ k * (-sin (↑(n k) * π * y k) * (↑(n k) * π * 1) * R k y) = A k y
    simp only [A]; /-> ⊢ … = -(κ k * (↑(n k) * π)) * (sin (↑(n k) * π * y k) * R k y) -/ ring
  have d2 : ∀ k y, pd k (A k) y = -(κ k * (n k * π) ^ 2 * cp n y) := fun k => pd_eq (sA k) fun w t => by
    --> k : Fin 4;  w : Fin 4 → ℝ;  t : ℝ
    --> ⊢ HasDerivAt (fun t => A k (update w k t)) (-(κ k * (↑(n k) * π) ^ 2 * cp n (update w k t))) t
    simp only [A, e k, hR, update_self]
    --> ⊢ HasDerivAt (fun t => -(κ k * (↑(n k) * π)) * (sin (↑(n k) * π * t) * R k w)) (-(κ k * (↑(n k) * π) ^ 2 * (cos (↑(n k) * π * t) * R k w))) t
    exact (((((hasDerivAt_id' t).const_mul _).sin).mul_const _).const_mul _).congr_deriv (by ring)
  have fl := flux_smooth sA (fun k => ⟨|κ k * (n k * π)| * |n k * π|, fun y => by
    --> k : Fin 4;  y : W  ⊢ |A k y| ≤ |κ k * (↑(n k) * π)| * |↑(n k) * π| * |y k|
    have : |R k y| ≤ 1 := by
      rw [Finset.abs_prod]; /-> ⊢ ∏ x ∈ Finset.univ.erase k, |cos (↑(n x) * π * y x)| ≤ 1 -/ exact Finset.prod_le_one (fun _ _ => abs_nonneg _) fun _ _ => abs_cos_le_one _
    simp only [A]; rw [abs_mul, abs_neg, mul_assoc |_|, abs_mul (sin _), ← abs_mul _ (y k)]
    --> ⊢ |κ k * (↑(n k) * π)| * (|sin (↑(n k) * π * y k)| * |R k y|) ≤ |κ k * (↑(n k) * π)| * |↑(n k) * π * y k|
    exact mul_le_mul_of_nonneg_left ((mul_le_of_le_one_right (abs_nonneg _) this).trans abs_sin_le_abs) (abs_nonneg _)⟩)
    fun k y h => by simp [A, h]
  --> fl : Flux (fun i ω => A (idx ω.1 i) (X ω)) fun ω => -∑ k, pd k (A k) (X ω)
  refine ⟨cp_smooth n, fun f => ?_⟩
  --> f : ↥H  ⊢ ∫ (ω : Ω), kin (grad (cp n)) (↑f).2 ω ∂μ = lam n * ∫ (ω : Ω), cp n (X ω) * (↑f).1 ω ∂μ
  simp only [kin, grad, d1]
  --> ⊢ ∫ (ω : Ω), ∑ x, A (idx ω.1 x) (X ω) * (↑f).2 x ω ∂μ = lam n * ∫ (ω : Ω), cp n (X ω) * (↑f).1 ω ∂μ
  rw [fl.green _ _ (adm f), ← integral_const_mul]
  --> ⊢ ∫ (ω : Ω), (-∑ k, pd k (A k) (X ω)) * (↑f).1 ω ∂μ = ∫ (a : Ω), lam n * (cp n (X a) * (↑f).1 a) ∂μ
  congr 1; ext ω; simp only [d2, lam, Fin.sum_univ_four]; /-> ω : Ω  ⊢ -(-(κ 0 * (↑(n 0) * π) ^ 2 * cp n (X ω)) + -(κ 1 * (↑(n 1) * π) ^ 2 * cp n (X ω)) + -(κ 2 * (↑(n 2) * π) ^ 2 * cp n (X ω)) + -(κ 3 * (↑(n 3) * π) ^ 2 * cp n (X ω))) * (↑f).1 ω = (κ 0 * (↑(n 0) * π) ^ 2 + κ 1 * (↑(n 1) * π) ^ 2 + κ 2 * (↑(n 2) * π) ^ 2 + κ 3 * (↑(n 3) * π) ^ 2) * (cp n (X ω) * (↑f).1 ω) -/ ring
lemma bd_X {F : W → ℝ} (h : Continuous F) : Bd fun ω => F (X ω) := Bd.comp (F := fun _ => F) fun _ => h
lemma Eig.sub {l F G} (a : Eig l F) (b : Eig l G) : Eig l fun y => F y - G y := by
  refine ⟨a.1.sub b.1, fun f => ?_⟩
  --> f : ↥H
  --> ⊢ ∫ (ω : Ω), kin (grad fun y => F y - G y) (↑f).2 ω ∂μ = l * ∫ (ω : Ω), (fun y => F y - G y) (X ω) * (↑f).1 ω ∂μ
  have : ∀ i ω, grad (fun y => F y - G y) i ω = grad F i ω - grad G i ω := fun i ω => by
    --> i : Fin 4;  ω : Ω  ⊢ grad (fun y => F y - G y) i ω = grad F i ω - grad G i ω
    simp [grad, pd, fderiv_fun_sub (a.1.diff _) (b.1.diff _)]
  simp only [kin, this, mul_sub, sub_mul, Finset.sum_sub_distrib]
  --> ⊢ ∫ (ω : Ω), ∑ x, κ (idx ω.1 x) * grad F x ω * (↑f).2 x ω - ∑ x, κ (idx ω.1 x) * grad G x ω * (↑f).2 x ω ∂μ = l * ∫ (ω : Ω), F (X ω) * (↑f).1 ω - G (X ω) * (↑f).1 ω ∂μ
  refine (integral_sub (kin_bd (grad_bd a.1) (adm f).bdG).int (kin_bd (grad_bd b.1) (adm f).bdG).int).trans ?_
  --> ⊢ ∫ (a : Ω), kin (grad F) (↑f).2 a ∂μ - ∫ (a : Ω), kin (grad G) (↑f).2 a ∂μ = …
  rw [integral_sub ((bd_X a.1.continuous).mul (adm f).bd).int ((bd_X b.1.continuous).mul (adm f).bd).int, a.2, b.2, mul_sub]

def slater (a b : ℕ) (u s : ℝ) : ℝ := cos (a * π * u) * cos (b * π * s) - cos (b * π * u) * cos (a * π * s)
def mode (n : Fin 4 → ℕ) (y : W) : ℝ := slater (n 0) (n 1) (y 0) (y 1) * slater (n 2) (n 3) (y 2) (y 3)
lemma mode_eig (n) : Eig (lam n) (mode n) := by
  have h : ∀ m, lam m = lam n → Eig (lam n) (cp m) := fun m e => e ▸ cp_eig m
  have a := h ![n 1, n 0, n 2, n 3] (by simp [lam, Fin.sum_univ_four, κ]; /-> ⊢ (length ^ 2)⁻¹ * (↑(n 1) * π) ^ 2 + (length ^ 2)⁻¹ * (↑(n 0) * π) ^ 2 = (length ^ 2)⁻¹ * (↑(n 0) * π) ^ 2 + (length ^ 2)⁻¹ * (↑(n 1) * π) ^ 2 -/ ring)
  --> a : Eig (lam n) (cp ![n 1, n 0, n 2, n 3])
  have b := h ![n 0, n 1, n 3, n 2] (by simp [lam, Fin.sum_univ_four, κ]; /-> ⊢ (length ^ 2)⁻¹ * (↑(n 0) * π) ^ 2 + (length ^ 2)⁻¹ * (↑(n 1) * π) ^ 2 + (width ^ 2)⁻¹ * (↑(n 3) * π) ^ 2 + (width ^ 2)⁻¹ * (↑(n 2) * π) ^ 2 = (length ^ 2)⁻¹ * (↑(n 0) * π) ^ 2 + (length ^ 2)⁻¹ * (↑(n 1) * π) ^ 2 + (width ^ 2)⁻¹ * (↑(n 2) * π) ^ 2 + (width ^ 2)⁻¹ * (↑(n 3) * π) ^ 2 -/ ring)
  --> b : Eig (lam n) (cp ![n 0, n 1, n 3, n 2])
  have c := h ![n 1, n 0, n 3, n 2] (by simp [lam, Fin.sum_univ_four, κ]; /-> ⊢ (length ^ 2)⁻¹ * (↑(n 1) * π) ^ 2 + (length ^ 2)⁻¹ * (↑(n 0) * π) ^ 2 + (width ^ 2)⁻¹ * (↑(n 3) * π) ^ 2 + (width ^ 2)⁻¹ * (↑(n 2) * π) ^ 2 = (length ^ 2)⁻¹ * (↑(n 0) * π) ^ 2 + (length ^ 2)⁻¹ * (↑(n 1) * π) ^ 2 + (width ^ 2)⁻¹ * (↑(n 2) * π) ^ 2 + (width ^ 2)⁻¹ * (↑(n 3) * π) ^ 2 -/ ring)
  --> c : Eig (lam n) (cp ![n 1, n 0, n 3, n 2])
  convert ((cp_eig n).sub a).sub (b.sub c) using 1
  --> ⊢ mode n = fun y => cp n y - cp ![n 1, n 0, n 2, n 3] y - (cp ![n 0, n 1, n 3, n 2] y - cp ![n 1, n 0, n 3, n 2] y)
  ext y; simp [mode, slater, cp, Fin.prod_univ_four]; /-> y : W  ⊢ (long) -/ ring
lemma mode_wall (n) (y : W) (h : y 0 = y 1 ∨ y 2 = y 3) : mode n y = 0 := by
  rcases h with h | h <;> simp only [mode, slater, h] <;> ring
def em (n : Fin 4 → ℕ) : H := ⟨(fun ω => mode n (X ω), grad (mode n)), adm_smooth (mode_eig n).1 (mode_wall n)⟩
lemma BK_em (n f) : BK (em n) f = lam n * BN (em n) f := (mode_eig n).2 f

lemma cos_pow (k : ℕ) : ∃ (s : Finset ℕ) (c : ℕ → ℝ), ∀ x, cos (π * x) ^ k = ∑ n ∈ s, c n * cos (n * π * x) := by
  have : (fun x => cos (π * x) ^ k) ∈ Submodule.span ℝ (range fun (n : ℕ) (x : ℝ) => cos (n * π * x)) := by
    have g : ∀ n : ℕ, (fun x => cos (n * π * x)) ∈ Submodule.span ℝ (range fun (n : ℕ) (x : ℝ) => cos (n * π * x)) :=
      fun n => Submodule.subset_span ⟨n, rfl⟩
    induction k with
    --> ⊢ (fun x => cos (π * x) ^ 0) ∈ Submodule.span ℝ (range fun n x => cos (↑n * π * x))
    | zero => simpa using g 0
    | succ k ih =>
      --> ih : (fun x => cos (π * x) ^ k) ∈ Submodule.span ℝ (range fun n x => cos (↑n * π * x))
      --> ⊢ (fun x => cos (π * x) ^ (k + 1)) ∈ Submodule.span ℝ (range fun n x => cos (↑n * π * x))
      show (fun x => cos (π * x) ^ k) * (fun x => cos (π * x)) ∈ _
      --> ⊢ ((fun x => cos (π * x) ^ k) * fun x => cos (π * x)) ∈ Submodule.span ℝ (range fun n x => cos (↑n * π * x))
      generalize (fun x => cos (π * x) ^ k) = f at ih
      --> f : ℝ → ℝ;  ih : f ∈ Submodule.span ℝ (range fun n x => cos (↑n * π * x))
      --> ⊢ (f * fun x => cos (π * x)) ∈ Submodule.span ℝ (range fun n x => cos (↑n * π * x))
      induction ih using Submodule.span_induction with
      | mem f h =>
        --> h : f ∈ range fun n x => cos (↑n * π * x)
        obtain ⟨_ | n, rfl⟩ := h
        --> ⊢ ((fun n x => cos (↑n * π * x)) 0 * fun x => cos (π * x)) ∈ …
        · convert g 1 using 1; ext; /-> x✝ : ℝ  ⊢ ((fun n x => cos (↑n * π * x)) 0 * fun x => cos (π * x)) x✝ = cos (↑1 * π * x✝) -/ simp
        --> n : ℕ  ⊢ ((fun n x => cos (↑n * π * x)) (n + 1) * fun x => cos (π * x)) ∈ …
        · convert Submodule.smul_mem _ (1 / 2 : ℝ) (add_mem (g n) (g (n + 2))) using 1
          --> ⊢ … = (1 / 2) • ((fun x => cos (↑n * π * x)) + fun x => cos (↑(n + 2) * π * x))
          ext x; simp only [Pi.mul_apply, Pi.smul_apply, Pi.add_apply, smul_eq_mul]; push_cast
          --> x : ℝ  ⊢ cos ((↑n + 1) * π * x) * cos (π * x) = 1 / 2 * (cos (↑n * π * x) + cos ((↑n + 2) * π * x))
          rw [show (n + 2) * π * x = (n + 1) * π * x + π * x by ring, show n * π * x = (n + 1) * π * x - π * x by ring, cos_add, cos_sub]; /-> ⊢ … = 1 / 2 * (cos ((↑n + 1) * π * x) * cos (π * x) + sin ((↑n + 1) * π * x) * sin (π * x) + (cos ((↑n + 1) * π * x) * cos (π * x) - sin ((↑n + 1) * π * x) * sin (π * x))) -/ ring
      --> ⊢ (0 * fun x => cos (π * x)) ∈ Submodule.span ℝ (range fun n x => cos (↑n * π * x))
      | zero => simp
      --> hx✝ : x✝ ∈ Submodule.span ℝ (range fun n x => cos (↑n * π * x))
      --> hy✝ : y✝ ∈ Submodule.span ℝ (range fun n x => cos (↑n * π * x))
      --> a : (x✝ * fun x => cos (π * x)) ∈ Submodule.span ℝ (range fun n x => cos (↑n * π * x))
      --> b : (y✝ * fun x => cos (π * x)) ∈ Submodule.span ℝ (range fun n x => cos (↑n * π * x))
      --> ⊢ ((x✝ + y✝) * fun x => cos (π * x)) ∈ Submodule.span ℝ (range fun n x => cos (↑n * π * x))
      | add _ _ _ _ a b => rw [add_mul]; /-> ⊢ ((x✝ * fun x => cos (π * x)) + y✝ * fun x => cos (π * x)) ∈ … -/ exact add_mem a b
      --> r : ℝ;  hx✝ : x✝ ∈ Submodule.span ℝ (range fun n x => cos (↑n * π * x))
      --> a : (x✝ * fun x => cos (π * x)) ∈ Submodule.span ℝ (range fun n x => cos (↑n * π * x))
      --> ⊢ (r • x✝ * fun x => cos (π * x)) ∈ Submodule.span ℝ (range fun n x => cos (↑n * π * x))
      | smul r _ _ a => rw [smul_mul_assoc]; /-> ⊢ r • (x✝ * fun x => cos (π * x)) ∈ Submodule.span ℝ (range fun n x => cos (↑n * π * x)) -/ exact Submodule.smul_mem _ r a
  obtain ⟨c, hc⟩ := Finsupp.mem_span_range_iff_exists_finsupp.1 this
  --> c : ℕ →₀ ℝ;  hc : (c.sum fun i a => a • fun x => cos (↑i * π * x)) = fun x => cos (π * x) ^ k
  exact ⟨c.support, c, fun x => by simpa [Finsupp.sum] using (congrFun hc x).symm⟩
lemma cp_dense {φ : W → ℝ} (h : Continuous φ) {ε : ℝ} (hε : 0 < ε) :
    ∃ g ∈ Submodule.span ℝ (range cp), ∀ y ∈ Icc (0 : W) 1, |g y - φ y| < ε := by
  let x : Fin 4 → C(W, ℝ) := fun k => ⟨fun y => y k, continuous_apply k⟩
  obtain ⟨_, ⟨p, rfl⟩, hp⟩ := ContinuousMap.exists_mem_subalgebra_near_continuous_of_isCompact_of_separatesPoints
    (A := (MvPolynomial.aeval (R := ℝ) x).range) (fun a b hab => by
      --> a b : W;  hab : a ≠ b  ⊢ ∃ f ∈ (fun f => ⇑f) '' ↑(MvPolynomial.aeval x).range, f a ≠ f b
      obtain ⟨k, hk⟩ := Function.ne_iff.1 hab
      --> k : Fin 4;  hk : a k ≠ b k
      exact ⟨_, ⟨x k, ⟨MvPolynomial.X k, by simp⟩, rfl⟩, hk⟩)
    ⟨fun z => φ fun k => arccos (z k) / π, by fun_prop⟩ (isCompact_Icc (a := (-1 : W)) (b := 1)) hε
  --> p : MvPolynomial (Fin 4) ℝ
  --> hp : ∀ x_1 ∈ Icc (-1) 1, ‖((MvPolynomial.aeval x).toRingHom p) x_1 - { toFun := fun z => φ fun k => arccos (z k) / π, continuous_toFun := ⋯ } x_1‖ < ε
  refine ⟨fun y => MvPolynomial.aeval x p fun k => cos (π * y k), ?_, fun y hy => ?_⟩
  --> ⊢ (fun y => ((MvPolynomial.aeval x) p) fun k => cos (π * y k)) ∈ Submodule.span ℝ (range cp)
  · clear hp
    induction p using MvPolynomial.induction_on' with
    --> q : MvPolynomial (Fin 4) ℝ
    --> a : (fun y => ((MvPolynomial.aeval x) p) fun k => cos (π * y k)) ∈ Submodule.span ℝ (range cp)
    --> b : (fun y => ((MvPolynomial.aeval x) q) fun k => cos (π * y k)) ∈ Submodule.span ℝ (range cp)
    --> ⊢ (fun y => ((MvPolynomial.aeval x) (p + q)) fun k => cos (π * y k)) ∈ Submodule.span ℝ (range cp)
    | add p q a b => simp only [map_add]; /-> ⊢ (fun y => ((MvPolynomial.aeval x) p + (MvPolynomial.aeval x) q) fun k => cos (π * y k)) ∈ Submodule.span ℝ (range cp) -/ exact add_mem a b
    | monomial u a =>
      --> u : Fin 4 →₀ ℕ;  a : ℝ
      --> ⊢ (fun y => ((MvPolynomial.aeval x) ((MvPolynomial.monomial u) a)) fun k => cos (π * y k)) ∈ Submodule.span ℝ (range cp)
      choose s c hc using cos_pow
      --> s : ℕ → Finset ℕ;  c : ℕ → ℕ → ℝ
      --> hc : ∀ (k : ℕ) (x : ℝ), cos (π * x) ^ k = ∑ n ∈ s k, c k n * cos (↑n * π * x)
      convert Submodule.smul_mem _ a (Submodule.sum_mem (Submodule.span ℝ (range cp)) (t := Fintype.piFinset fun k => s (u k))
        fun n _ => Submodule.smul_mem _ (∏ k, c (u k) (n k)) (Submodule.subset_span ⟨n, rfl⟩)) using 1
      --> ⊢ … = a • ∑ i ∈ Fintype.piFinset fun k => s (u k), (∏ k, c (u k) (i k)) • cp i
      ext y
      --> y : W  ⊢ (… fun k => cos (π * y k)) = (a • …) y
      simp [MvPolynomial.aeval_monomial, x, hc, Finset.prod_univ_sum, cp, Finset.prod_mul_distrib]
  --> y : W;  hy : y ∈ Icc 0 1
  --> ⊢ |(fun y => ((MvPolynomial.aeval x) p) fun k => cos (π * y k)) y - φ y| < ε
  · have := hp (fun k => cos (π * y k)) ⟨fun _ => neg_one_le_cos _, fun _ => cos_le_one _⟩
    --> this : ‖(((MvPolynomial.aeval x).toRingHom p) fun k => cos (π * y k)) - { toFun := fun z => φ fun k => arccos (z k) / π, continuous_toFun := ⋯ } fun k => cos (π * y k)‖ < ε
    have e : ∀ k, arccos (cos (π * y k)) / π = y k := fun k => by
      --> k : Fin 4  ⊢ arccos (cos (π * y k)) / π = y k
      rw [arccos_cos (mul_nonneg pi_pos.le (hy.1 k)) (mul_le_of_le_one_right pi_pos.le (hy.2 k))]; /-> ⊢ π * y k / π = y k -/ field_simp
    simpa [e] using this

def flip4 : Fin 4 → Fin 4 → Fin 4 := ![![0,1,2,3], ![1,0,2,3], ![0,1,3,2], ![1,0,3,2]]
def alt (φ : W → ℝ) (y : W) : ℝ := ∑ s, ![1, -1, -1, 1] s * φ fun k => y (flip4 s k)
lemma alt_cont {φ} (h : Continuous φ) : Continuous (alt φ) := by unfold alt; /-> ⊢ Continuous fun y => ∑ s, ![1, -1, -1, 1] s * φ fun k => y (flip4 s k) -/ fun_prop
def unY (y : W) : W := ![log (y 0) - log (y 1), log (y 1) - log (y 2), log (y 2) - log (y 3), log (y 3)]
lemma unY_Y (w) : unY (Y w) = w := by ext d; /-> d : Fin 4  ⊢ unY (Y w) d = w d -/ fin_cases d <;> simp [unY, Y0, Y1, Y2, Y3]
def Sim : Set W := {y | 0 < y 0 ∧ y 0 < y 1 ∧ y 1 < y 2 ∧ y 2 < y 3 ∧ y 3 < 1}
lemma Y_sim {w} (hw : w ∈ Orth) : Y w ∈ Sim := by simp [Sim, Y0, Y1, Y2, Y3, exp_pos, mem_Orth.1 hw]

theorem complete {F : Ω → ℝ} (iF : Integrable F μ) (h : ∀ n, ∫ ω, F ω * mode n (X ω) ∂μ = 0) : F =ᵐ[μ] 0 := by
  have int : ∀ {φ}, Continuous φ → Integrable (fun ω => F ω * alt φ (X ω)) μ := fun c => (bd_X (alt_cont c)).mul_int iF
  have h1 : ∀ g ∈ Submodule.span ℝ (range cp), Continuous g ∧ ∫ ω, F ω * alt g (X ω) ∂μ = 0 := fun g hg => by
    --> g : W → ℝ;  hg : g ∈ Submodule.span ℝ (range cp)
    --> ⊢ Continuous g ∧ ∫ (ω : Ω), F ω * alt g (X ω) ∂μ = 0
    induction hg using Submodule.span_induction with
    | mem g hg =>
      --> hg : g ∈ range cp
      obtain ⟨n, rfl⟩ := hg
      --> n : Fin 4 → ℕ  ⊢ Continuous (cp n) ∧ ∫ (ω : Ω), F ω * alt (cp n) (X ω) ∂μ = 0
      refine ⟨(cp_smooth n).continuous, Eq.trans ?_ (h n)⟩
      --> ⊢ ∫ (ω : Ω), F ω * alt (cp n) (X ω) ∂μ = ∫ (ω : Ω), F ω * mode n (X ω) ∂μ
      congr 1; ext ω; congr 1; simp [alt, flip4, cp, mode, slater, Fin.sum_univ_four, Fin.prod_univ_four]; ring
    --> ⊢ Continuous 0 ∧ ∫ (ω : Ω), F ω * alt 0 (X ω) ∂μ = 0
    | zero => simp [alt, continuous_zero]
    | add f g _ _ a b =>
      --> f : W → ℝ;  hx✝ : f ∈ Submodule.span ℝ (range cp)
      --> a : Continuous f ∧ ∫ (ω : Ω), F ω * alt f (X ω) ∂μ = 0
      --> b : Continuous g ∧ ∫ (ω : Ω), F ω * alt g (X ω) ∂μ = 0
      --> ⊢ Continuous (f + g) ∧ ∫ (ω : Ω), F ω * alt (f + g) (X ω) ∂μ = 0
      refine ⟨a.1.add b.1, ?_⟩
      --> ⊢ ∫ (ω : Ω), F ω * alt (f + g) (X ω) ∂μ = 0
      have := integral_add (int a.1) (int b.1)
      --> this : ∫ (a : Ω), F a * alt f (X a) + F a * alt g (X a) ∂μ = ∫ (a : Ω), F a * alt f (X a) ∂μ + ∫ (a : Ω), F a * alt g (X a) ∂μ
      rw [a.2, b.2] at this; /-> this : ∫ (a : Ω), F a * alt f (X a) + F a * alt g (X a) ∂μ = 0 + 0 -/ simpa [alt, mul_add, Finset.sum_add_distrib] using this
    | smul r f _ a =>
      --> r : ℝ;  f : W → ℝ;  hx✝ : f ∈ Submodule.span ℝ (range cp)
      --> a : Continuous f ∧ ∫ (ω : Ω), F ω * alt f (X ω) ∂μ = 0
      --> ⊢ Continuous (r • f) ∧ ∫ (ω : Ω), F ω * alt (r • f) (X ω) ∂μ = 0
      refine ⟨a.1.const_smul r, ?_⟩
      --> ⊢ ∫ (ω : Ω), F ω * alt (r • f) (X ω) ∂μ = 0
      rw [← mul_zero r, ← a.2, ← integral_const_mul]; congr 1; ext ω; simp [alt, Fin.sum_univ_four]; /-> ω : Ω  ⊢ F ω * ((r * f fun k => X ω (flip4 0 k)) + -(r * f fun k => X ω (flip4 1 k)) + -(r * f fun k => X ω (flip4 2 k)) + r * f fun k => X ω (flip4 3 k)) = r * (F ω * ((((f fun k => X ω (flip4 0 k)) + -f fun k => X ω (flip4 1 k)) + -f fun k => X ω (flip4 2 k)) + f fun k => X ω (flip4 3 k))) -/ ring
  have h2 : ∀ φ, Continuous φ → ∫ ω, F ω * alt φ (X ω) ∂μ = 0 := fun φ c => by
    --> φ : W → ℝ;  c : Continuous φ  ⊢ ∫ (ω : Ω), F ω * alt φ (X ω) ∂μ = 0
    have b : ∀ ε > 0, ‖∫ ω, F ω * alt φ (X ω) ∂μ‖ ≤ (∫ ω, ‖F ω‖ ∂μ) * (4 * ε) := fun ε hε => by
      --> ε : ℝ;  hε : ε > 0  ⊢ ‖∫ (ω : Ω), F ω * alt φ (X ω) ∂μ‖ ≤ (∫ (ω : Ω), ‖F ω‖ ∂μ) * (4 * ε)
      obtain ⟨g, hg, e⟩ := cp_dense c hε
      --> g : W → ℝ;  hg : g ∈ Submodule.span ℝ (range cp);  e : ∀ y ∈ Icc 0 1, |g y - φ y| < ε
      rw [← sub_zero (∫ ω, F ω * alt φ (X ω) ∂μ), ← (h1 g hg).2, ← integral_sub (int c) (int (h1 g hg).1), ← integral_mul_const]
      --> ⊢ ‖∫ (a : Ω), F a * alt φ (X a) - F a * alt g (X a) ∂μ‖ ≤ ∫ (a : Ω), ‖F a‖ * (4 * ε) ∂μ
      refine norm_integral_le_of_norm_le (iF.norm.mul_const _) (ae_cell.mono fun ω hω => ?_)
      --> ω : Ω;  hω : ω.2 ∈ Orth  ⊢ ‖F ω * alt φ (X ω) - F ω * alt g (X ω)‖ ≤ ‖F ω‖ * (4 * ε)
      rw [← mul_sub, norm_mul]; gcongr
      --> ⊢ ‖alt φ (X ω) - alt g (X ω)‖ ≤ 4 * ε
      have t := fun s => abs_lt.1 (e (fun k => X ω (flip4 s k)) ⟨fun _ => (Y_pos _ _).le, fun _ => Y_le hω _⟩)
      --> t : ∀ (s : Fin 4), (-ε < (g fun k => X ω (flip4 s k)) - φ fun k => X ω (flip4 s k)) ∧ ((g fun k => X ω (flip4 s k)) - φ fun k => X ω (flip4 s k)) < ε
      simp only [alt, Fin.sum_univ_four, Matrix.cons_val, norm_eq_abs, abs_le]
      constructor <;> linarith [t 0, t 1, t 2, t 3]
    have t : Tendsto (fun ε : ℝ => (∫ ω, ‖F ω‖ ∂μ) * (4 * ε)) (𝓝[>] 0) (𝓝 0) :=
      (Continuous.tendsto' (by fun_prop) 0 0 (by simp)).mono_left nhdsWithin_le_nhds
    exact norm_le_zero_iff.1 (ge_of_tendsto t (eventually_nhdsWithin_of_forall b))
  let b (y : W) := max 0 (min (min (y 0) (y 1 - y 0)) (min (y 2 - y 1) (y 3 - y 2)))
  have cb : Continuous b := by fun_prop
  have pb : ∀ y, b y ≠ 0 ↔ 0 < y 0 ∧ y 0 < y 1 ∧ y 1 < y 2 ∧ y 2 < y 3 := fun y => by
    --> y : W  ⊢ b y ≠ 0 ↔ 0 < y 0 ∧ y 0 < y 1 ∧ y 1 < y 2 ∧ y 2 < y 3
    simp only [b, ne_eq, max_eq_left_iff, not_le, lt_min_iff, sub_pos, and_assoc]
  refine ae_μ fun c => ?_
  --> c : Fin 6  ⊢ ∀ᵐ (w : W) ∂ν, F (c, w) = 0 (c, w)
  have := ae_eq_zero_of_integral_contDiff_smul_eq_zero (μ := ν) (f := fun w => ex jac w * (F (c, w) * b (Y w)))
    (by simpa [X] using (integrable_μ.1 ((bd_X (F := fun y => b fun i => y (idx c i)) (by fun_prop)).mul_int iF) c).locallyIntegrable)
    fun g sg cg => by
      --> g : W → ℝ;  sg : ContDiff ℝ (↑⊤) g;  cg : HasCompactSupport g
      --> ⊢ ∫ (x : W), g x • (ex jac x * (F (c, x) * b (Y x))) ∂ν = 0
      have c1 : Continuous fun y => b y * g (unY y) := continuous_iff_continuousAt.2 fun y => by
        --> y : W  ⊢ ContinuousAt (fun y => b y * g (unY y)) y
        by_cases hy : b y = 0
        --> hy : b y = 0
        · obtain ⟨C, hC⟩ := cg.exists_bound_of_continuous sg.continuous
          --> C : ℝ;  hC : ∀ (x : W), ‖g x‖ ≤ C
          rw [ContinuousAt, hy, zero_mul]
          --> ⊢ Tendsto (fun y => b y * g (unY y)) (𝓝 y) (𝓝 0)
          exact (cb.tendsto' y 0 hy).zero_mul_isBoundedUnder_le (isBoundedUnder_of ⟨C, fun _ => hC _⟩)
        --> hy : ¬b y = 0
        · obtain ⟨p0, p1, p2, p3⟩ := (pb y).1 hy
          --> p0 : 0 < y 0;  p1 : y 0 < y 1;  p2 : y 1 < y 2;  p3 : y 2 < y 3
          have l : ∀ k, ContinuousAt (fun y : W => log (y k)) y := fun k =>
            (continuous_apply k).continuousAt.log (ne_of_gt (by fin_cases k <;> simp <;> linarith))
          refine cb.continuousAt.mul (sg.continuous.continuousAt.comp (continuousAt_pi.2 fun k => ?_))
          --> k : Fin 4  ⊢ ContinuousAt (fun y => unY y k) y
          fin_cases k; /-> ⊢ ContinuousAt (fun y => unY y ((fun i => i) ⟨0, ⋯⟩)) y -/ exacts [(l 0).sub (l 1), (l 1).sub (l 2), (l 2).sub (l 3), l 3]
      have c2 := c1.comp (f := fun (y : W) i => y (idx c i)) (by fun_prop)
      --> c2 : Continuous ((fun y => b y * g (unY y)) ∘ fun y i => y (idx c i))
      have z : ∀ c' s, c' ≠ c ∨ s ≠ 0 → ∀ w ∈ Orth, b (fun i => X (c', w) (flip4 s (idx c i))) = 0 := fun c' s hs w hw => by
        --> c' : Fin 6;  s : Fin 4;  hs : c' ≠ c ∨ s ≠ 0;  w : W;  hw : w ∈ Orth
        --> ⊢ (b fun i => X (c', w) (flip4 s (idx c i))) = 0
        by_contra hb
        --> hb : ¬(b fun i => X (c', w) (flip4 s (idx c i))) = 0  ⊢ False
        obtain ⟨_, p1, p2, p3⟩ := (pb fun i => X (c', w) (flip4 s (idx c i))).1 hb
        --> left✝ : 0 < X (c', w) (flip4 s (idx c 0))
        --> p1 : X (c', w) (flip4 s (idx c 0)) < X (c', w) (flip4 s (idx c 1))
        --> p2 : X (c', w) (flip4 s (idx c 1)) < X (c', w) (flip4 s (idx c 2))
        --> p3 : X (c', w) (flip4 s (idx c 2)) < X (c', w) (flip4 s (idx c 3))
        rcases (by decide : ∀ c c' s, c' ≠ c ∨ s ≠ 0 → let p := fun i => pos c' (flip4 s (idx c i)); p 1 ≤ p 0 ∨ p 2 ≤ p 1 ∨ p 3 ≤ p 2) c c' s hs with q | q | q
        --> q : (fun i => pos c' (flip4 s (idx c i))) 1 ≤ (fun i => pos c' (flip4 s (idx c i))) 0
        exacts [p1.not_ge (Y_mono hw q), p2.not_ge (Y_mono hw q), p3.not_ge (Y_mono hw q)]
      rw [← h2 _ c2, integral_μ (int c2), Finset.sum_eq_single c (fun c' _ hc => integral_eq_zero_of_ae <|
        ae_Orth.mono fun w hw => by simp [alt, z c' _ (.inl hc) w hw]) (by simp)]
      --> ⊢ … = ∫ (w : W), ex jac w * (F (c, w) * alt ((fun y => b y * g (unY y)) ∘ fun y i => y (idx c i)) (X (c, w))) ∂ν
      refine integral_congr_ae (ae_Orth.mono fun w hw => ?_)
      --> w : W;  hw : w ∈ Orth  ⊢ (fun x => …) w = (fun w => …) w
      simp only [alt, comp]
      --> ⊢ g w • (ex jac w * (F (c, w) * b (Y w))) = ex jac w * (F (c, w) * ∑ x, ![1, -1, -1, 1] x * ((b fun i => X (c, w) (flip4 x (idx c i))) * g (unY fun i => X (c, w) (flip4 x (idx c i)))))
      rw [Finset.sum_eq_single 0 (fun s _ hs => by simp [z c s (.inr hs) w hw]) (by simp)]
      --> ⊢ … = ex jac w * (F (c, w) * (![1, -1, -1, 1] 0 * ((b fun i => X (c, w) (flip4 0 (idx c i))) * g (unY fun i => X (c, w) (flip4 0 (idx c i))))))
      simp [(by decide : ∀ k, flip4 0 k = k), X, show unY (fun i => Y w i) = w from unY_Y w]; /-> ⊢ g w * (ex jac w * (F (c, w) * b (Y w))) = ex jac w * (F (c, w) * ((b fun i => Y w i) * g w)) -/ ring
  --> this : ∀ᵐ (x : W) ∂ν, ex jac x * (F (c, x) * b (Y x)) = 0
  filter_upwards [this, ae_Orth] with w e hw
  --> w : W;  e : ex jac w * (F (c, w) * b (Y w)) = 0;  hw : w ∈ Orth
  have s := Y_sim hw
  --> s : Y w ∈ Sim
  simpa [(ex_pos _ _).ne', (pb (Y w)).2 ⟨s.1, s.2.1, s.2.2.1, s.2.2.2.1⟩] using e

lemma Bd.memLp {f} (h : Bd f) : MemLp f 2 μ := (memLp_two_iff_integrable_sq h.meas.aestronglyMeasurable).2 h.sq.int
def toL2 : H →ₗ[ℝ] Lp ℝ 2 μ where
  toFun f := (adm f).bd.memLp.toLp _
  map_add' _ _ := rfl
  map_smul' _ _ := rfl
lemma toL2_ae (f : H) : toL2 f =ᵐ[μ] f.1.1 := (adm f).bd.memLp.coeFn_toLp
lemma toL2_inner (f g) : inner ℝ (toL2 f) (toL2 g) = BN f g := by
  rw [L2.inner_def, BN_eq]; refine integral_congr_ae ?_
  --> ⊢ (fun a => inner ℝ (↑↑(toL2 f) a) (↑↑(toL2 g) a)) =ᵐ[μ] fun ω => (↑f).1 ω * (↑g).1 ω
  filter_upwards [toL2_ae f, toL2_ae g] with ω a b; /-> ω : Ω;  a : ↑↑(toL2 f) ω = (↑f).1 ω;  b : ↑↑(toL2 g) ω = (↑g).1 ω  ⊢ inner ℝ (↑↑(toL2 f) ω) (↑↑(toL2 g) ω) = (↑f).1 ω * (↑g).1 ω -/ simp [a, b, mul_comm]
lemma approx (f : H) {ε : ℝ} (hε : 0 < ε) : ∃ (s : Finset (Fin 4 → ℕ)) (c : s → ℝ) (φ : H), φ = ∑ n, c n • em n ∧
    ‖toL2 f - toL2 φ‖ < ε ∧ BK φ φ ≤ BK f f ∧ ∀ n : s, BN (em n) φ = BN (em n) f := by
  have top : (Submodule.span ℝ (range fun n => toL2 (em n))).topologicalClosure = ⊤ := by
    rw [Submodule.topologicalClosure_eq_top_iff, Submodule.eq_bot_iff]
    --> ⊢ ∀ x ∈ (Submodule.span ℝ (range fun n => toL2 (em n)))ᗮ, x = 0
    refine fun F hF => Lp.eq_zero_iff_ae_eq_zero.2 (complete ((Lp.memLp F).integrable (by norm_num)) fun n => ?_)
    --> F : ↥(Lp ℝ 2 μ);  hF : F ∈ (Submodule.span ℝ (range fun n => toL2 (em n)))ᗮ;  n : Fin 4 → ℕ
    --> ⊢ ∫ (ω : Ω), ↑↑F ω * mode n (X ω) ∂μ = 0
    rw [← hF _ (Submodule.subset_span ⟨n, rfl⟩), L2.inner_def]
    --> ⊢ ∫ (ω : Ω), ↑↑F ω * mode n (X ω) ∂μ = ∫ (a : Ω), inner ℝ (↑↑((fun n => toL2 (em n)) n) a) (↑↑F a) ∂μ
    exact integral_congr_ae ((toL2_ae (em n)).mono fun ω h => by simp only [h]; /-> ω : Ω;  h : ↑↑(toL2 (em n)) ω = (↑(em n)).1 ω  ⊢ ↑↑F ω * mode n (X ω) = inner ℝ ((↑(em n)).1 ω) (↑↑F ω) -/ simp [em])
  obtain ⟨v, hv, d⟩ := Metric.mem_closure_iff.1 (top ▸ Submodule.mem_top : toL2 f ∈ Submodule.topologicalClosure _) ε hε
  --> v : ↥(Lp ℝ 2 μ);  hv : v ∈ ↑(Submodule.span ℝ (range fun n => toL2 (em n))).toAddSubmonoid
  --> d : dist (toL2 f) v < ε
  obtain ⟨a, ha⟩ := Finsupp.mem_span_range_iff_exists_finsupp.1 hv
  --> a : (Fin 4 → ℕ) →₀ ℝ;  ha : (a.sum fun i a => a • toL2 (em i)) = v
  let U := Submodule.span ℝ (range fun n : a.support => toL2 (em n))
  have : FiniteDimensional ℝ U := FiniteDimensional.span_of_finite ℝ (finite_range _)
  have vU : v ∈ U := ha ▸ U.sum_mem fun n hn => U.smul_mem _ (Submodule.subset_span ⟨⟨n, hn⟩, rfl⟩)
  obtain ⟨c, hc⟩ := (Submodule.mem_span_range_iff_exists_fun ℝ).1 (U.starProjection_apply_mem (toL2 f))
  --> c : ↥a.support → ℝ;  hc : ∑ i, c i • toL2 (em ↑i) = U.starProjection (toL2 f)
  obtain ⟨φ, hφ⟩ : ∃ φ : H, φ = ∑ n, c n • em n := ⟨_, rfl⟩
  have e : toL2 φ = U.starProjection (toL2 f) := by rw [← hc, hφ]; /-> ⊢ toL2 (∑ n, c n • em ↑n) = ∑ i, c i • toL2 (em ↑i) -/ simp only [map_sum, map_smul]
  have o : ∀ n : a.support, BN (em n) φ = BN (em n) f := fun n => by
    --> n : ↥a.support
    have := U.sub_starProjection_mem_orthogonal (toL2 f) _ (Submodule.subset_span ⟨n, rfl⟩)
    --> this : inner ℝ ((fun n => toL2 (em ↑n)) n) (toL2 f - U.starProjection (toL2 f)) = 0
    rw [← e, inner_sub_right, toL2_inner, toL2_inner] at this; /-> this : (BN (em ↑n)) f - (BN (em ↑n)) φ = 0 -/ linarith
  refine ⟨_, c, φ, hφ, ?_, ?_, o⟩
  --> ⊢ ‖toL2 f - toL2 φ‖ < ε
  · rw [e, U.starProjection_minimal]
    --> ⊢ ⨅ x, ‖toL2 f - ↑x‖ < ε
    exact (ciInf_le ⟨0, by rintro _ ⟨x, rfl⟩; exact norm_nonneg _⟩ (⟨v, vU⟩ : U)).trans_lt (by rwa [← dist_eq_norm])
  --> ⊢ (BK φ) φ ≤ (BK f) f
  · have k : BK (∑ n, c n • em n) φ = BK (∑ n, c n • em n) f := by
      simp only [map_sum, map_smul, LinearMap.sum_apply, LinearMap.smul_apply, BK_em, o]
    have := BK_nonneg (f - φ)
    --> this : 0 ≤ (BK (f - φ)) (f - φ)
    simp only [map_sub, LinearMap.sub_apply, BK_comm f φ] at this
    --> this : 0 ≤ (BK f) f - (BK φ) f - ((BK φ) f - (BK φ) φ)
    rw [← hφ] at k; /-> k : (BK φ) φ = (BK φ) f -/ linarith

theorem spectral (f : H) (Λ : ℝ) (h : ∀ n : Fin 4 → ℕ, n 0 < n 1 → n 2 < n 3 → lam n < Λ → BN (em n) f = 0) : Λ * BN f f ≤ BK f f := by
  have neg : ∀ n m, (∀ y, mode n y = -mode m y) → BN (em n) f = -BN (em m) f := fun n m e => by simp [BN_eq, em, e, integral_neg]
  have h1 : ∀ n : Fin 4 → ℕ, n 2 < n 3 → lam n < Λ → BN (em n) f = 0 := fun n b l => by
    --> n : Fin 4 → ℕ;  b : n 2 < n 3;  l : lam n < Λ  ⊢ (BN (em n)) f = 0
    rcases lt_trichotomy (n 0) (n 1) with a | a | a
    --> a : n 0 < n 1
    · exact h n a b l
    --> a : n 0 = n 1
    · simp [BN_eq, em, mode, slater, a]
    --> a : n 1 < n 0
    · rw [neg n ![n 1, n 0, n 2, n 3] fun y => by simp [mode, slater]; ring, h ![n 1, n 0, n 2, n 3] a b, neg_zero]
      --> ⊢ lam ![n 1, n 0, n 2, n 3] < Λ
      simp [lam, Fin.sum_univ_four, κ] at l ⊢; /-> l : (length ^ 2)⁻¹ * (↑(n 0) * π) ^ 2 + (length ^ 2)⁻¹ * (↑(n 1) * π) ^ 2 + (width ^ 2)⁻¹ * (↑(n 2) * π) ^ 2 + (width ^ 2)⁻¹ * (↑(n 3) * π) ^ 2 < Λ  ⊢ (length ^ 2)⁻¹ * (↑(n 1) * π) ^ 2 + (length ^ 2)⁻¹ * (↑(n 0) * π) ^ 2 + (width ^ 2)⁻¹ * (↑(n 2) * π) ^ 2 + (width ^ 2)⁻¹ * (↑(n 3) * π) ^ 2 < Λ -/ linarith
  have h2 : ∀ n : Fin 4 → ℕ, lam n < Λ → BN (em n) f = 0 := fun n l => by
    --> n : Fin 4 → ℕ;  l : lam n < Λ  ⊢ (BN (em n)) f = 0
    rcases lt_trichotomy (n 2) (n 3) with a | a | a
    --> a : n 2 < n 3
    · exact h1 n a l
    --> a : n 2 = n 3
    · simp [BN_eq, em, mode, slater, a]
    --> a : n 3 < n 2
    · rw [neg n ![n 0, n 1, n 3, n 2] fun y => by simp [mode, slater]; ring, h1 ![n 0, n 1, n 3, n 2] a, neg_zero]
      --> ⊢ lam ![n 0, n 1, n 3, n 2] < Λ
      simp [lam, Fin.sum_univ_four, κ] at l ⊢; /-> l : (length ^ 2)⁻¹ * (↑(n 0) * π) ^ 2 + (length ^ 2)⁻¹ * (↑(n 1) * π) ^ 2 + (width ^ 2)⁻¹ * (↑(n 2) * π) ^ 2 + (width ^ 2)⁻¹ * (↑(n 3) * π) ^ 2 < Λ  ⊢ (length ^ 2)⁻¹ * (↑(n 0) * π) ^ 2 + (length ^ 2)⁻¹ * (↑(n 1) * π) ^ 2 + (width ^ 2)⁻¹ * (↑(n 3) * π) ^ 2 + (width ^ 2)⁻¹ * (↑(n 2) * π) ^ 2 < Λ -/ linarith
  rw [← toL2_inner]
  --> ⊢ Λ * inner ℝ (toL2 f) (toL2 f) ≤ (BK f) f
  refine (isClosed_le (f := fun v : Lp ℝ 2 μ => Λ * inner ℝ v v) (g := fun _ => BK f f) (by fun_prop) continuous_const).closure_subset
    (Metric.mem_closure_iff.2 fun ε hε => ?_)
  --> ε : ℝ;  hε : ε > 0  ⊢ ∃ b ∈ {b | Λ * inner ℝ b b ≤ (BK f) f}, dist (toL2 f) b < ε
  obtain ⟨s, c, φ, hφ, d, k, o⟩ := approx f hε
  --> s : Finset (Fin 4 → ℕ);  c : ↥s → ℝ;  φ : ↥H;  hφ : φ = ∑ n, c n • em ↑n;  d : ‖toL2 f - toL2 φ‖ < ε
  --> k : (BK φ) φ ≤ (BK f) f;  o : ∀ (n : ↥s), (BN (em ↑n)) φ = (BN (em ↑n)) f
  refine ⟨toL2 φ, le_trans ?_ k, by rwa [dist_eq_norm]⟩
  --> ⊢ Λ * inner ℝ (toL2 φ) (toL2 φ) ≤ (BK φ) φ
  let t (n : s) := √(lam n - Λ)
  have sym : ∀ n m : s, t m * BN (em n) (em m) = t n * BN (em n) (em m) := fun n m => by
    --> n m : ↥s  ⊢ t m * (BN (em ↑n)) (em ↑m) = t n * (BN (em ↑n)) (em ↑m)
    have := BK_comm (em n) (em m)
    --> this : (BK (em ↑n)) (em ↑m) = (BK (em ↑m)) (em ↑n)
    rw [BK_em, BK_em, BN_comm (em m), mul_eq_mul_right_iff] at this
    --> this : lam ↑n = lam ↑m ∨ (BN (em ↑n)) (em ↑m) = 0
    rcases this with e | e <;> simp [t, e]
  have one : ∀ n : s, BN (em n) (∑ m, (c m * t m) • em m) = t n * BN (em n) φ := fun n => by
    --> n : ↥s  ⊢ (BN (em ↑n)) (∑ m, (c m * t m) • em ↑m) = t n * (BN (em ↑n)) φ
    simp only [hφ, map_sum, map_smul, Finset.mul_sum, smul_eq_mul]
    --> ⊢ ∑ x, c x * t x * (BN (em ↑n)) (em ↑x) = ∑ i, t n * (c i * (BN (em ↑n)) (em ↑i))
    exact Finset.sum_congr rfl fun m _ => by linear_combination c m * sym n m
  have left : ∀ (B : H →ₗ[ℝ] H →ₗ[ℝ] ℝ) (c : s → ℝ) g, B (∑ n, c n • em n) g = ∑ n, c n * B (em n) g := fun B c g => by
    --> hφ : φ = ∑ n, c✝ n • em ↑n
    --> one : ∀ (n : ↥s), (BN (em ↑n)) (∑ m, (c✝ m * t m) • em ↑m) = t n * (BN (em ↑n)) φ
    --> B : ↥H →ₗ[ℝ] ↥H →ₗ[ℝ] ℝ;  g : ↥H  ⊢ (B (∑ n, c n • em ↑n)) g = ∑ n, c n * (B (em ↑n)) g
    simp only [map_sum, map_smul, LinearMap.sum_apply, LinearMap.smul_apply, smul_eq_mul]
  have p := BN_nonneg (∑ m, (c m * t m) • em m)
  --> p : 0 ≤ (BN (∑ m, (c m * t m) • em ↑m)) (∑ m, (c m * t m) • em ↑m)
  have a := left BN c φ
  --> a : (BN (∑ n, c n • em ↑n)) φ = ∑ n, c n * (BN (em ↑n)) φ
  have b := left BK c φ
  --> b : (BK (∑ n, c n • em ↑n)) φ = ∑ n, c n * (BK (em ↑n)) φ
  rw [← hφ] at a b
  --> a : (BN φ) φ = ∑ n, c n * (BN (em ↑n)) φ;  b : (BK φ) φ = ∑ n, c n * (BK (em ↑n)) φ
  rw [left] at p
  --> p : 0 ≤ ∑ n, c n * t n * (BN (em ↑n)) (∑ m, (c m * t m) • em ↑m)
  simp only [toL2_inner]
  --> ⊢ Λ * (BN φ) φ ≤ (BK φ) φ
  rw [a, b, Finset.mul_sum, ← sub_nonneg, ← Finset.sum_sub_distrib]
  --> ⊢ 0 ≤ ∑ x, (c x * (BK (em ↑x)) φ - Λ * (c x * (BN (em ↑x)) φ))
  refine p.trans_eq (Finset.sum_congr rfl fun n _ => ?_)
  --> n : ↥s;  x✝ : n ∈ Finset.univ
  --> ⊢ c n * t n * (BN (em ↑n)) (∑ m, (c m * t m) • em ↑m) = c n * (BK (em ↑n)) φ - Λ * (c n * (BN (em ↑n)) φ)
  rw [one, BK_em]
  --> ⊢ c n * t n * (t n * (BN (em ↑n)) φ) = c n * (lam ↑n * (BN (em ↑n)) φ) - Λ * (c n * (BN (em ↑n)) φ)
  by_cases l : lam n < Λ
  --> l : lam ↑n < Λ
  · simp [o, h2 n l]
  --> l : ¬lam ↑n < Λ
  · have : t n ^ 2 = lam n - Λ := sq_sqrt (by linarith)
    linear_combination c n * BN (em n) φ * this
end Dot
end
/-! ## The box is sixteen copies of the fundamental domain, and `Claim` is a statement about one copy -/
noncomputable section
namespace Dot
open Real Set Filter Topology Function
open scoped ENNReal

abbrev Cfg := Fin 2 → Space
def lin : W ≃L[ℝ] Cfg := LinearEquiv.toContinuousLinearEquiv
  { toFun := fun z => ![!₂[length / 2 * (z 1 + z 0), width / 2 * (z 3 + z 2)], !₂[length / 2 * (z 1 - z 0), width / 2 * (z 3 - z 2)]]
    invFun := fun x => ![(x 0 0 - x 1 0) / length, (x 0 0 + x 1 0) / length, (x 0 1 - x 1 1) / width, (x 0 1 + x 1 1) / width]
    map_add' := fun a b => by ext i k; fin_cases i <;> fin_cases k <;> simp <;> ring
    map_smul' := fun a b => by ext i k; /-> i : Fin (Nat.succ 1);  k : Fin 2  ⊢ (![!₂[length / 2 * ((a • b) 1 + (a • b) 0), width / 2 * ((a • b) 3 + (a • b) 2)], !₂[length / 2 * ((a • b) 1 - (a • b) 0), width / 2 * ((a • b) 3 - (a • b) 2)]] i).ofLp k = (((RingHom.id ℝ) a • ![!₂[length / 2 * (b 1 + b 0), width / 2 * (b 3 + b 2)], !₂[length / 2 * (b 1 - b 0), width / 2 * (b 3 - b 2)]]) i).ofLp k -/ fin_cases i <;> fin_cases k <;> simp <;> ring
    left_inv := fun z => by have := length_pos; have := width_pos; ext k; /-> this✝ : 0 < length;  this : 0 < width;  k : Fin (Nat.succ 3)  ⊢ (fun x => ![((x 0).ofLp 0 - (x 1).ofLp 0) / length, ((x 0).ofLp 0 + (x 1).ofLp 0) / length, ((x 0).ofLp 1 - (x 1).ofLp 1) / width, ((x 0).ofLp 1 + (x 1).ofLp 1) / width]) ((fun z => ![!₂[length / 2 * (z 1 + z 0), width / 2 * (z 3 + z 2)], !₂[length / 2 * (z 1 - z 0), width / 2 * (z 3 - z 2)]]) z) k = z k -/ fin_cases k <;> simp <;> field_simp <;> ring
    right_inv := fun x => by
      --> ⊢ (fun z => ![!₂[length / 2 * (z 1 + z 0), width / 2 * (z 3 + z 2)], !₂[length / 2 * (z 1 - z 0), width / 2 * (z 3 - z 2)]]) ((fun x => ![((x 0).ofLp 0 - (x 1).ofLp 0) / length, ((x 0).ofLp 0 + (x 1).ofLp 0) / length, ((x 0).ofLp 1 - (x 1).ofLp 1) / width, ((x 0).ofLp 1 + (x 1).ofLp 1) / width]) x) = x
      have := length_pos; have := width_pos; ext i k; fin_cases i <;> fin_cases k <;> simp <;> field_simp <;> ring }
lemma lin_eq (z : W) : lin z =
    ![!₂[length / 2 * (z 1 + z 0), width / 2 * (z 3 + z 2)], !₂[length / 2 * (z 1 - z 0), width / 2 * (z 3 - z 2)]] := rfl
def off : W := ![0, 1, 0, 1]
def refl (γ : Fin 4 → Bool) (y : W) : W := fun k => if γ k then y k else 2 * off k - y k
def Φ (γ : Fin 4 → Bool) (y : W) : Cfg := lin (refl γ y)
def Box : Set Cfg := {x | ∀ i, x i ∈ region}
def Dom : Set W := {y | 0 < y 0 ∧ y 0 < y 1 ∧ y 1 < 1 ∧ 0 < y 2 ∧ y 2 < y 3 ∧ y 3 < 1}
def gauge (z : W) : ℝ := max (|z 0 - off 0| + |z 1 - off 1|) (|z 2 - off 2| + |z 3 - off 3|)
def fold (z : W) : Fin 4 → Bool := ![decide (0 ≤ z 0), decide (z 1 ≤ 1), decide (0 ≤ z 2), decide (z 3 ≤ 1)]
lemma refl_fold (z) : refl (fold z) z = ![|z 0|, 1 - |z 1 - 1|, |z 2|, 1 - |z 3 - 1|] := by
  ext k; /-> k : Fin 4  ⊢ refl (fold z) z k = ![|z 0|, 1 - |z 1 - 1|, |z 2|, 1 - |z 3 - 1|] k -/ fin_cases k <;> simp [refl, fold, off] <;> grind
lemma lin_box (z) : lin z ∈ Box ↔ gauge z < 1 := by
  have e : ∀ L t : ℝ, 0 < L → (L / 2 * t < L ↔ t < 2) := fun L t h => by constructor <;> intro <;> nlinarith
  simp [Box, region, lin_eq, Fin.forall_fin_two, gauge, off, length_pos, width_pos, e]; clear e; /-> ⊢ ((0 < z 1 + z 0 ∧ z 1 + z 0 < 2) ∧ 0 < z 3 + z 2 ∧ z 3 + z 2 < 2) ∧ (z 0 < z 1 ∧ z 1 - z 0 < 2) ∧ z 2 < z 3 ∧ z 3 - z 2 < 2 ↔ |z 0| + |z 1 - 1| < 1 ∧ |z 2| + |z 3 - 1| < 1 -/ grind (splits := 60)
lemma gauge_refl (γ y) : gauge (refl γ y) = gauge y := by
  have : ∀ k, |refl γ y k - off k| = |y k - off k| := fun k => by unfold refl; /-> k : Fin 4  ⊢ |(if γ k = true then y k else 2 * off k - y k) - off k| = |y k - off k| -/ grind
  simp only [gauge, this]
lemma X_dom {c w} (hw : w ∈ Orth) : X (c, w) ∈ Dom := by
  obtain ⟨a0, a1, a2, a3, a4⟩ := Y_sim hw
  --> a0 : 0 < Y w 0;  a1 : Y w 0 < Y w 1;  a2 : Y w 1 < Y w 2;  a3 : Y w 2 < Y w 3;  a4 : Y w 3 < 1
  fin_cases c <;> simp [X, pos, Dom] <;> grind

lemma tile {ι} [Fintype ι] (R R' : ι → W → W) (mp : ∀ i, MeasurePreserving (R' i)) (mR : ∀ i, Measurable (R i))
    (inv : ∀ i z, R i (R' i z) = z) {S : Set W} (mS : MeasurableSet S) {F : W → ℝ≥0∞} (mF : Measurable F)
    (h : ∀ᵐ z, F z ≠ 0 → ∃! i, R' i z ∈ S) : ∫⁻ z, F z = ∑ i, ∫⁻ y in S, F (R i y) := by
  have m : ∀ i, Measurable (S.indicator fun y => F (R i y)) := fun i => (mF.comp (mR i)).indicator mS
  have e := fun i => (mp i).lintegral_comp (m i)
  --> e : ∀ (i : ι), ∫⁻ (a : W), S.indicator (fun y => F (R i y)) (R' i a) ∂volume = ∫⁻ (b : W), S.indicator (fun y => F (R i y)) b ∂volume
  simp only [← lintegral_indicator mS, ← e]
  --> ⊢ ∫⁻ (z : W), F z = ∑ x, ∫⁻ (a : W), S.indicator (fun y => F (R x y)) (R' x a) ∂volume
  rw [← lintegral_finsetSum (f := fun i z => S.indicator (fun y => F (R i y)) (R' i z)) _ fun i _ => (m i).comp (mp i).measurable]
  --> ⊢ ∫⁻ (z : W), F z = ∫⁻ (a : W), ∑ b, S.indicator (fun y => F (R b y)) (R' b a) ∂volume
  refine lintegral_congr_ae (h.mono fun z hz => ?_)
  --> z : W;  hz : F z ≠ 0 → ∃! i, R' i z ∈ S
  --> ⊢ F z = (fun a => ∑ b, S.indicator (fun y => F (R b y)) (R' b a)) z
  by_cases z0 : F z = 0
  --> z0 : F z = 0
  · simp [indicator, inv, z0]
  --> z0 : ¬F z = 0
  · obtain ⟨i, a, b⟩ := hz z0
    --> i : ι;  a : R' i z ∈ S;  b : ∀ (y : ι), (fun i => R' i z ∈ S) y → y = i
    dsimp only
    --> ⊢ F z = ∑ b, S.indicator (fun y => F (R b y)) (R' b z)
    rw [Finset.sum_eq_single i (fun j _ hj => indicator_of_notMem (fun c => hj (b j c)) _) (by simp), indicator_of_mem a, inv]
lemma ae_ne (a b : Fin 4) (h : a ≠ b) : ∀ᵐ z : W, z a ≠ z b := by
  have := Measure.addHaar_submodule (volume : Measure W) (LinearMap.ker ((LinearMap.proj a : W →ₗ[ℝ] ℝ) - LinearMap.proj b)) fun e => by
    --> e : (LinearMap.proj a - LinearMap.proj b).ker = ⊤  ⊢ False
    simpa [h.symm] using Submodule.eq_top_iff'.1 e (Pi.single a 1)
  --> this : volume ↑(LinearMap.proj a - LinearMap.proj b).ker = 0
  exact (measure_eq_zero_iff_ae_notMem.1 this).mono fun z hz => by simpa [sub_eq_zero] using hz
lemma lint_sim (F : W → ℝ≥0∞) : ∫⁻ y in Sim, F y = ∫⁻ w, ENNReal.ofReal (ex jac w) * F (Y w) ∂ν := by
  have im : Y '' Orth = Sim := by
    refine Subset.antisymm (image_subset_iff.2 fun w => Y_sim) fun y ⟨p0, a1, a2, a3, a4⟩ => ?_
    --> y : Fin 4 → ℝ;  x✝ : y ∈ Sim;  p0 : 0 < y 0;  a1 : y 0 < y 1;  a2 : y 1 < y 2;  a3 : y 2 < y 3
    --> a4 : y 3 < 1  ⊢ y ∈ Y '' Orth
    have p1 := p0.trans a1; have p2 := p1.trans a2; have p3 := p2.trans a3
    --> p1 : 0 < y 1;  p2 : 0 < y 2;  p3 : 0 < y 3
    refine ⟨unY y, mem_Orth.2 fun d => ?_, funext fun k => ?_⟩
    --> d : Fin 4  ⊢ unY y d < 0
    · fin_cases d; /-> ⊢ unY y ((fun i => i) ⟨0, ⋯⟩) < 0 -/ exacts [sub_neg.2 (log_lt_log p0 a1), sub_neg.2 (log_lt_log p1 a2), sub_neg.2 (log_lt_log p2 a3), log_neg p3 a4]
    --> k : Fin 4  ⊢ Y (unY y) k = y k
    · fin_cases k <;> simp [Y0, Y1, Y2, Y3, unY, exp_log, p0, p1, p2, p3]
  let M (w : W) : Matrix (Fin 4) (Fin 4) ℝ := Matrix.of fun i j => step i j * Y w i
  rw [← im, ν_eq, lintegral_image_eq_lintegral_abs_det_fderiv_mul volume Orth_meas
    (f' := fun w => LinearMap.toContinuousLinearMap (Matrix.toLin' (M w))) (fun w _ => ?_) (LeftInverse.injective unY_Y).injOn]
  --> ⊢ ∫⁻ (x : W) in Orth, ENNReal.ofReal |(LinearMap.toContinuousLinearMap (Matrix.toLin' (M x))).det| * F (Y x) = ∫⁻ (w : W) in Orth, ENNReal.ofReal (ex jac w) * F (Y w) ∂volume
  · congr 1; ext w; congr 2
    --> w : W  ⊢ |(LinearMap.toContinuousLinearMap (Matrix.toLin' (M w))).det| = ex jac w
    rw [LinearMap.det_toContinuousLinearMap, LinearMap.det_toLin', Matrix.det_of_upperTriangular fun i j (h : j < i) => by simp [M, step, h.not_ge]]
    --> ⊢ |∏ i, M w i i| = ex jac w
    simp [M, step, Fin.prod_univ_four, Y0, Y1, Y2, Y3, ← exp_add, ex, jac, Fin.sum_univ_four]; /-> ⊢ w 0 + w 1 + w 2 + w 3 + (w 1 + w 2 + w 3) + (w 2 + w 3) + w 3 = w 0 + (1 + 1) * w 1 + (2 + 1) * w 2 + (3 + 1) * w 3 -/ ring
  --> w : W;  x✝ : w ∈ Orth
  --> ⊢ HasFDerivWithinAt Y (LinearMap.toContinuousLinearMap (Matrix.toLin' (M w))) Orth w
  · refine (hasFDerivAt_pi'' fun i => ?_).hasFDerivWithinAt
    --> i : Fin 4
    --> ⊢ HasFDerivAt (fun x => Y x i) (ContinuousLinearMap.proj i ∘SL LinearMap.toContinuousLinearMap (Matrix.toLin' (M w))) w
    refine (HasFDerivAt.fun_sum (u := Finset.univ) fun d _ => (hasFDerivAt_apply d w).const_mul (step i d)).exp.congr_fderiv ?_
    --> ⊢ rexp (∑ i_1, step i i_1 * w i_1) • ∑ i_1, step i i_1 • ContinuousLinearMap.proj i_1 = ContinuousLinearMap.proj i ∘SL …
    ext v; simp [M, Matrix.mulVec, dotProduct, Y, ex, Fin.sum_univ_four]; /-> v : W  ⊢ (long) -/ ring
lemma lint_dom {F : W → ℝ≥0∞} (mF : Measurable F) : ∫⁻ y in Dom, F y = ∫⁻ ω, F (X ω) ∂μ := by
  have mD : MeasurableSet Dom := by unfold Dom; /-> ⊢ MeasurableSet {y | 0 < y 0 ∧ y 0 < y 1 ∧ y 1 < 1 ∧ 0 < y 2 ∧ y 2 < y 3 ∧ y 3 < 1} -/ measurability
  rw [← lintegral_indicator mD, tile (fun c y k => y (pos c k)) (fun c y i => y (idx c i)) (fun c => ?_) (by fun_prop)
    (fun c z => funext fun k => congrArg z ((perm c).right_inv k)) (S := Sim) (by unfold Sim; measurability) (mF.indicator mD)]
  --> ⊢ (∑ i, ∫⁻ (y : W) in Sim, Dom.indicator F fun k => y (pos i k)) = ∫⁻ (ω : Ω), F (X ω) ∂μ
  · rw [μ, lintegral_finsetSum_measure]
    --> ⊢ … = ∑ i, ∫⁻ (a : Ω), F (X a) ∂Measure.map (Prod.mk i) (ν.withDensity fun w => ENNReal.ofReal (ex jac w))
    refine Finset.sum_congr rfl fun c _ => ?_
    --> c : Fin 6;  x✝ : c ∈ Finset.univ
    --> ⊢ (∫⁻ (y : W) in Sim, Dom.indicator F fun k => y (pos c k)) = ∫⁻ (a : Ω), F (X a) ∂Measure.map (Prod.mk c) …
    rw [lint_sim, (emb c).lintegral_map, lintegral_withDensity_eq_lintegral_mul_non_measurable _ dens_meas (by simp)]
    --> ⊢ ∫⁻ (w : W), ENNReal.ofReal (ex jac w) * Dom.indicator F fun k => Y w (pos c k) ∂ν = ∫⁻ (a : W), ((fun w => ENNReal.ofReal (ex jac w)) * fun a => F (X (c, a))) a ∂ν
    exact lintegral_congr_ae (ae_Orth.mono fun w hw => congrArg _ (indicator_of_mem (X_dom hw) F))
  --> ⊢ ∀ᵐ (z : W), Dom.indicator F z ≠ 0 → ∃! i, (fun i_1 => z (idx i i_1)) ∈ Sim
  · filter_upwards [ae_ne 0 2 (by decide), ae_ne 0 3 (by decide), ae_ne 1 2 (by decide), ae_ne 1 3 (by decide)] with z n1 n2 n3 n4 h
    --> z : W;  n1 : z 0 ≠ z 2;  n2 : z 0 ≠ z 3;  n3 : z 1 ≠ z 2;  n4 : z 1 ≠ z 3;  h : Dom.indicator F z ≠ 0
    obtain ⟨a0, a1, a2, a3, a4, a5⟩ := mem_of_indicator_ne_zero h
    --> a0 : 0 < z 0;  a1 : z 0 < z 1;  a2 : z 1 < 1;  a3 : 0 < z 2;  a4 : z 2 < z 3;  a5 : z 3 < 1
    refine existsUnique_of_exists_of_unique ?_ fun c c' => ?_
    --> ⊢ ∃ x, (fun i => z (idx x i)) ∈ Sim
    · simp [Fin.exists_fin_succ, Sim, idx]; /-> ⊢ 0 < z 0 ∧ z 0 < z 1 ∧ z 1 < z 2 ∧ z 2 < z 3 ∧ z 3 < 1 ∨ 0 < z 0 ∧ z 0 < z 2 ∧ z 2 < z 1 ∧ z 1 < z 3 ∧ z 3 < 1 ∨ 0 < z 2 ∧ z 2 < z 0 ∧ z 0 < z 1 ∧ z 1 < z 3 ∧ z 3 < 1 ∨ 0 < z 2 ∧ z 2 < z 3 ∧ z 3 < z 0 ∧ z 0 < z 1 ∧ z 1 < 1 ∨ 0 < z 2 ∧ z 2 < z 0 ∧ z 0 < z 3 ∧ z 3 < z 1 ∧ z 1 < 1 ∨ 0 < z 0 ∧ z 0 < z 2 ∧ z 2 < z 3 ∧ z 3 < z 1 ∧ z 1 < 1 -/ grind
    --> c c' : Fin 6  ⊢ (fun i => z (idx c i)) ∈ Sim → (fun i => z (idx c' i)) ∈ Sim → c = c'
    · fin_cases c <;> fin_cases c' <;> simp [Sim, idx] <;> intros <;> linarith
  --> c : Fin 6  ⊢ MeasurePreserving (fun y i => y (idx c i)) volume volume
  · exact volume_preserving_arrowCongr' (perm c).symm (MeasurableEquiv.refl ℝ) (MeasurePreserving.id _)
lemma Φ_smooth (γ) : ContDiff ℝ (⊤ : ℕ∞) (Φ γ) := lin.contDiff.comp (contDiff_pi.2 fun k => by unfold refl; /-> ⊢ ContDiff ℝ ↑⊤ fun x => if γ k = true then x k else 2 * off k - x k -/ split_ifs <;> fun_prop)
lemma change : ∃ C : ℝ, 0 < C ∧ ∀ F : Cfg → ℝ, Measurable F → (∀ x, 0 ≤ F x) → (∀ x ∉ Box, F x = 0) →
    (∀ γ, Integrable (fun ω => F (Φ γ (X ω))) μ) → ∫ x, F x = C * ∑ γ, ∫ ω, F (Φ γ (X ω)) ∂μ := by
  have := lin.isAddHaarMeasure_map (volume : Measure W)
  --> this : (Measure.map (⇑lin) volume).IsAddHaarMeasure
  have : (volume : Measure Cfg).IsAddHaarMeasure := Measure.pi.isAddHaarMeasure _
  have e := Measure.isAddLeftInvariant_eq_smul (volume : Measure Cfg) (Measure.map lin volume)
  --> e : volume = volume.addHaarScalarFactor (Measure.map (⇑lin) volume) • Measure.map (⇑lin) volume
  have p := Measure.addHaarScalarFactor_pos_of_isAddHaarMeasure (volume : Measure Cfg) (Measure.map lin volume)
  --> p : 0 < volume.addHaarScalarFactor (Measure.map (⇑lin) volume)
  generalize Measure.addHaarScalarFactor (volume : Measure Cfg) (Measure.map lin volume) = C at e p
  --> C : NNReal;  e : volume = C • Measure.map (⇑lin) volume;  p : 0 < C
  refine ⟨C, p, fun F mF nn z int => ?_⟩
  --> F : Cfg → ℝ;  mF : Measurable F;  nn : ∀ (x : Cfg), 0 ≤ F x;  z : ∀ x ∉ Box, F x = 0
  --> int : ∀ (γ : Fin 4 → Bool), Integrable (fun ω => F (Φ γ (X ω))) μ
  --> ⊢ ∫ (x : Cfg), F x = ↑C * ∑ γ, ∫ (ω : Ω), F (Φ γ (X ω)) ∂μ
  have mp : ∀ γ, MeasurePreserving (refl γ) := fun γ => volume_preserving_pi (f := fun k t => if γ k then t else 2 * off k - t) fun k => by
    --> γ : Fin 4 → Bool;  k : Fin 4
    --> ⊢ MeasurePreserving (fun t => if γ k = true then t else 2 * off k - t) volume volume
    split_ifs; /-> h✝ : γ k = true  ⊢ MeasurePreserving (fun t => t) volume volume -/ exacts [MeasurePreserving.id _, Measure.measurePreserving_sub_left _ _]
  have m : Measurable fun z => ENNReal.ofReal (F (lin z)) := (mF.comp lin.continuous.measurable).ennreal_ofReal
  rw [integral_eq_lintegral_of_nonneg_ae (ae_of_all _ nn) mF.aestronglyMeasurable, e, lintegral_smul_measure,
    lintegral_map mF.ennreal_ofReal lin.continuous.measurable,
    tile refl refl mp (fun γ => (mp γ).measurable) (fun γ z => by ext k; unfold refl; grind) (S := Dom) (by unfold Dom; measurability) m]
  --> ⊢ (C • ∑ i, ∫⁻ (y : W) in Dom, ENNReal.ofReal (F (lin (refl i y)))).toReal = …
  · have : ∀ γ, ∫⁻ y in Dom, ENNReal.ofReal (F (lin (refl γ y))) = ENNReal.ofReal (∫ ω, F (Φ γ (X ω)) ∂μ) := fun γ =>
      (lint_dom (m.comp (mp γ).measurable)).trans (ofReal_integral_eq_lintegral_ofReal (int γ) (ae_of_all _ fun _ => nn _)).symm
    simp only [this]
    --> ⊢ (C • ∑ x, ENNReal.ofReal (∫ (ω : Ω), F (Φ x (X ω)) ∂μ)).toReal = ↑C * ∑ γ, ∫ (ω : Ω), F (Φ γ (X ω)) ∂μ
    rw [ENNReal.toReal_smul, ENNReal.toReal_sum (by simp)]
    --> ⊢ C • ∑ a, (ENNReal.ofReal (∫ (ω : Ω), F (Φ a (X ω)) ∂μ)).toReal = ↑C * ∑ γ, ∫ (ω : Ω), F (Φ γ (X ω)) ∂μ
    exact congrArg _ (Finset.sum_congr rfl fun γ _ => ENNReal.toReal_ofReal (integral_nonneg fun _ => nn _))
  --> ⊢ ∀ᵐ (z : W), ENNReal.ofReal (F (lin z)) ≠ 0 → ∃! i, refl i z ∈ Dom
  · have n : ∀ k (t : ℝ), ∀ᵐ y : W, y k ≠ t := fun k t => Measure.ae_eval_ne (fun _ : Fin 4 => (volume : Measure ℝ)) k t
    filter_upwards [n 0 0, n 1 1, n 2 0, n 3 1] with y n0 n1 n2 n3 h
    --> y : W;  n0 : y 0 ≠ 0;  n1 : y 1 ≠ 1;  n2 : y 2 ≠ 0;  n3 : y 3 ≠ 1;  h : ENNReal.ofReal (F (lin y)) ≠ 0
    --> ⊢ ∃! i, refl i y ∈ Dom
    have g : gauge y < 1 := (lin_box y).1 (by by_contra c; /-> c : lin y ∉ Box  ⊢ False -/ simp [z _ c] at h)
    refine ⟨fold y, ?_, fun γ hγ => ?_⟩
    --> ⊢ (fun i => refl i y ∈ Dom) (fold y)
    · simp [gauge, off] at g; simp [refl_fold, Dom]; /-> g : |y 0| + |y 1 - 1| < 1 ∧ |y 2| + |y 3 - 1| < 1  ⊢ ¬y 0 = 0 ∧ |y 0| < 1 - |y 1 - 1| ∧ ¬y 1 - 1 = 0 ∧ ¬y 2 = 0 ∧ |y 2| < 1 - |y 3 - 1| ∧ ¬y 3 - 1 = 0 -/ grind
    --> γ : Fin 4 → Bool;  hγ : (fun i => refl i y ∈ Dom) γ  ⊢ γ = fold y
    · obtain ⟨a0, -, a1, a2, -, a3⟩ := hγ
      --> a0 : 0 < refl γ y 0;  a1 : refl γ y 1 < 1;  a2 : 0 < refl γ y 2;  a3 : refl γ y 3 < 1
      clear * - a0 a1 a2 a3
      simp [refl, off] at a0 a1 a2 a3
      --> a0 : 0 < if γ 0 = true then y 0 else -y 0;  a1 : (if γ 1 = true then y 1 else 2 - y 1) < 1
      --> a2 : 0 < if γ 2 = true then y 2 else -y 2;  a3 : (if γ 3 = true then y 3 else 2 - y 3) < 1
      ext k; /-> k : Fin 4  ⊢ γ k = fold y k -/ fin_cases k <;> simp [fold] <;> grind

/-- The distance between the electrons. -/
def rr (y : W) : ℝ := √((length * y 0) ^ 2 + (width * y 2) ^ 2)
def r12 (ω : Ω) : ℝ := rr (X ω)
lemma r12_ge {ω : Ω} (hω : ω.2 ∈ Orth) : min length width * Y ω.2 1 ≤ r12 ω := by
  rcases (by decide : ∀ c, 1 ≤ pos c 0 ∨ 1 ≤ pos c 2) ω.1 with h | h
  --> h : 1 ≤ pos ω.1 0
  · exact (mul_le_mul (min_le_left _ _) (Y_mono hω h) (Y_pos _ _).le length_pos.le).trans (le_sqrt_of_sq_le (le_add_of_nonneg_right (sq_nonneg _)))
  --> h : 1 ≤ pos ω.1 2
  · exact (mul_le_mul (min_le_right _ _) (Y_mono hω h) (Y_pos _ _).le width_pos.le).trans (le_sqrt_of_sq_le (le_add_of_nonneg_left (sq_nonneg _)))
lemma r12_pos (ω) : 0 < r12 ω := by have := length_pos; have : 0 < X ω 0 := Y_pos _ _; unfold r12 rr; /-> ⊢ 0 < √((length * X ω 0) ^ 2 + (width * X ω 2) ^ 2) -/ positivity
lemma r12_bd : Bd r12 := bd_X (F := rr) (by unfold rr; /-> ⊢ Continuous fun y => √((length * y 0) ^ 2 + (width * y 2) ^ 2) -/ fun_prop)
lemma inv_r12_int : Integrable (fun ω => 1 / r12 ω) μ := by
  have i : Integrable (fun ω : Ω => ex (-step 1) ω.2) μ := integrable_μ.2 fun c => by
    --> c : Fin 6  ⊢ Integrable (fun w => ex jac w * ex (-step 1) (c, w).2) ν
    simp only [← ex_add]; /-> ⊢ Integrable (fun w => ex (jac + -step 1) w) ν -/ exact ex_integrable fun d => by fin_cases d <;> simp [jac, step]
  refine (i.div_const (min length width)).mono' (measurable_const.div r12_bd.meas).aestronglyMeasurable (ae_cell.mono fun ω hω => ?_)
  --> ω : Ω;  hω : ω.2 ∈ Orth  ⊢ ‖1 / r12 ω‖ ≤ ex (-step 1) ω.2 / min length width
  rw [norm_of_nonneg (one_div_pos.2 (r12_pos ω)).le]
  --> ⊢ 1 / r12 ω ≤ ex (-step 1) ω.2 / min length width
  refine (one_div_le_one_div_of_le (mul_pos (lt_min length_pos width_pos) (Y_pos _ _)) (r12_ge hω)).trans_eq ?_
  --> ⊢ 1 / (min length width * Y ω.2 1) = ex (-step 1) ω.2 / min length width
  simp [Y, ex, exp_neg, div_eq_mul_inv]
/-- The Coulomb energy. -/
def coul (f : Ω → ℝ) : ℝ := ∫ ω, 1 / r12 ω * f ω ^ 2 ∂μ
lemma potential_eq (x : Cfg) : potential x = 1 / ‖x 1 - x 0‖ := by
  simp [potential, Fin.sum_univ_two, show Finset.Iio (1 : Fin 2) = {0} by decide, show Finset.Iio (0 : Fin 2) = ∅ by decide]
lemma potential_Φ (γ y) : potential (Φ γ y) = 1 / rr y := by
  rw [potential_eq, EuclideanSpace.norm_eq, rr]; congr 2
  --> ⊢ ∑ i, ‖(Φ γ y 1 - Φ γ y 0).ofLp i‖ ^ 2 = (length * y 0) ^ 2 + (width * y 2) ^ 2
  simp [Φ, lin_eq, refl, off]; /-> ⊢ (length / 2 * ((if γ 1 = true then y 1 else 2 - y 1) - if γ 0 = true then y 0 else -y 0) - length / 2 * ((if γ 1 = true then y 1 else 2 - y 1) + if γ 0 = true then y 0 else -y 0)) ^ 2 + (width / 2 * ((if γ 3 = true then y 3 else 2 - y 3) - if γ 2 = true then y 2 else -y 2) - width / 2 * ((if γ 3 = true then y 3 else 2 - y 3) + if γ 2 = true then y 2 else -y 2)) ^ 2 = … -/ split_ifs <;> ring
lemma kinetic_Φ {ψ : Cfg → ℝ} (h : Smooth ψ) (γ ω) :
    kinetic ψ (Φ γ (X ω)) = kin (grad fun y => ψ (Φ γ y)) (grad fun y => ψ (Φ γ y)) ω := by
  have d : ∀ k y, pd k (fun y => ψ (Φ γ y)) y = (if γ k then 1 else -1) * fderiv ℝ ψ (Φ γ y) (lin (Pi.single k 1)) := fun k =>
    pd_eq (h.comp (Φ_smooth γ)) fun w t => by
      --> k : Fin 4;  w : Fin 4 → ℝ;  t : ℝ
      --> ⊢ HasDerivAt (fun t => ψ (Φ γ (update w k t))) ((if γ k = true then 1 else -1) * (fderiv ℝ ψ (Φ γ (update w k t))) (lin (Pi.single k 1))) t
      have a : HasDerivAt (fun t => refl γ (update w k t)) ((if γ k then 1 else -1 : ℝ) • (Pi.single k 1 : W)) t := hasDerivAt_pi.2 fun l => by
        --> l : Fin 4
        --> ⊢ HasDerivAt (fun x => refl γ (update w k x) l) (((if γ k = true then 1 else -1) • Pi.single k 1) l) t
        have b := hasDerivAt_pi.1 (hasDerivAt_update w k t) l
        --> b : HasDerivAt (fun x => update w k x l) (Pi.single k 1 l) t
        by_cases g : γ l <;> simp only [refl, g, if_true, if_false, Bool.false_eq_true]
        --> g : γ l = true
        --> ⊢ HasDerivAt (fun x => update w k x l) (((if γ k = true then 1 else -1) • Pi.single k 1) l) t
        · exact b.congr_deriv (by by_cases e : l = k <;> simp_all)
        --> g : ¬γ l = true
        --> ⊢ HasDerivAt (fun x => 2 * off l - update w k x l) (((if γ k = true then 1 else -1) • Pi.single k 1) l) t
        · exact (b.const_sub _).congr_deriv (by by_cases e : l = k <;> simp_all)
      exact ((h.diff _).hasFDerivAt.comp_hasDerivAt t (lin.hasFDerivAt.comp_hasDerivAt t a)).congr_deriv (by simp only [map_smul]; /-> ⊢ (if γ k = true then 1 else -1) • (fderiv ℝ ψ ((⇑lin ∘ fun t => refl γ (update w k t)) t)) (↑lin (Pi.single k 1)) = (if γ k = true then 1 else -1) * … -/ rfl)
  have s : ∀ k y, κ k * pd k (fun y => ψ (Φ γ y)) y * pd k (fun y => ψ (Φ γ y)) y = κ k * fderiv ℝ ψ (Φ γ y) (lin (Pi.single k 1)) ^ 2 :=
    fun k y => by rw [d]; /-> k : Fin 4;  y : W  ⊢ κ k * ((if γ k = true then 1 else -1) * (fderiv ℝ ψ (Φ γ y)) (lin (Pi.single k 1))) * ((if γ k = true then 1 else -1) * (fderiv ℝ ψ (Φ γ y)) (lin (Pi.single k 1))) = κ k * (fderiv ℝ ψ (Φ γ y)) (lin (Pi.single k 1)) ^ 2 -/ split_ifs <;> ring
  simp only [kin, grad, s, kinetic]
  --> ⊢ ∑ i, ∑ k, (fderiv ℝ ψ (Φ γ (X ω))) (Pi.single i (EuclideanSpace.single k 1)) ^ 2 / 2 = ∑ i, κ (idx ω.1 i) * (fderiv ℝ ψ (Φ γ (X ω))) (lin (Pi.single (idx ω.1 i) 1)) ^ 2
  generalize fderiv ℝ ψ (Φ γ (X ω)) = D
  --> D : Cfg →L[ℝ] ℝ  ⊢ ∑ i, ∑ k, D … ^ 2 / 2 = ∑ i, κ (idx ω.1 i) * D (lin (Pi.single (idx ω.1 i) 1)) ^ 2
  rw [sum_idx ω.1 fun k => κ k * D (lin (Pi.single k 1)) ^ 2]
  --> ⊢ ∑ i, ∑ k, D (Pi.single i (EuclideanSpace.single k 1)) ^ 2 / 2 = ∑ k, κ k * D (lin (Pi.single k 1)) ^ 2
  have e : ∀ z, D (lin z) = ∑ i, ∑ k, lin z i k * D (Pi.single i (EuclideanSpace.single k 1)) := fun z => by
    --> z : W  ⊢ D (lin z) = ∑ i, ∑ k, (lin z i).ofLp k * D (Pi.single i (EuclideanSpace.single k 1))
    simp only [← smul_eq_mul, ← map_smul, ← map_sum]; congr 1
    --> ⊢ lin z = ∑ x, ∑ x_1, (lin z x).ofLp x_1 • Pi.single x (EuclideanSpace.single x_1 1)
    ext i k; /-> i k : Fin 2  ⊢ (lin z i).ofLp k = ((∑ x, ∑ x_1, (lin z x).ofLp x_1 • Pi.single x (EuclideanSpace.single x_1 1)) i).ofLp k -/ fin_cases i <;> fin_cases k <;> simp
  have := length_pos; have := width_pos
  --> this✝ : 0 < length;  this : 0 < width
  simp only [e]; simp [Fin.sum_univ_four, lin_eq, κ]; field_simp; ring
lemma energies : ∃ C : ℝ, 0 < C ∧ ∀ ψ : Cfg → ℝ, Smooth ψ → tsupport ψ ⊆ Box →
    ∫ x, ψ x ^ 2 = C * ∑ γ, ∫ ω, ψ (Φ γ (X ω)) ^ 2 ∂μ ∧ ∫ x, (kinetic ψ x + potential x * ψ x ^ 2) =
      C * ∑ γ, (∫ ω, kin (grad fun y => ψ (Φ γ y)) (grad fun y => ψ (Φ γ y)) ω ∂μ + coul fun ω => ψ (Φ γ (X ω))) := by
  obtain ⟨C, p, h⟩ := change
  --> C : ℝ;  p : 0 < C
  --> h : ∀ (F : Cfg → ℝ), Measurable F → (∀ (x : Cfg), 0 ≤ F x) → (∀ x ∉ Box, F x = 0) → (∀ (γ : Fin 4 → Bool), Integrable (fun ω => F (Φ γ (X ω))) μ) → ∫ (x : Cfg), F x = C * ∑ γ, ∫ (ω : Ω), F (Φ γ (X ω)) ∂μ
  refine ⟨C, p, fun ψ s t => ?_⟩
  --> ψ : Cfg → ℝ;  s : Smooth ψ;  t : tsupport ψ ⊆ Box
  have z : ∀ x ∉ Box, ψ x = 0 := fun x hx => image_eq_zero_of_notMem_tsupport fun c => hx (t c)
  have z' : ∀ x ∉ Box, fderiv ℝ ψ x = 0 := fun x hx => fderiv_of_notMem_tsupport ℝ fun c => hx (t c)
  have sγ : ∀ γ, Smooth fun y => ψ (Φ γ y) := fun γ => s.comp (Φ_smooth γ)
  have b := fun γ => (bd_X (sγ γ).continuous).sq
  --> b : ∀ (γ : Fin 4 → Bool), Bd fun ω => ψ (Φ γ (X ω)) ^ 2
  have k := fun γ => (kin_bd (grad_bd (sγ γ)) (grad_bd (sγ γ))).int
  --> k : ∀ (γ : Fin 4 → Bool), Integrable (kin (grad fun y => ψ (Φ γ y)) (grad fun y => ψ (Φ γ y))) μ
  have c := s.continuous
  --> c : Continuous ψ
  have c' : Continuous (kinetic ψ) := by have := s.continuous_fderiv (by simp); unfold kinetic; /-> this : Continuous (fderiv ℝ ψ)  ⊢ Continuous fun x => ∑ i, ∑ k, (fderiv ℝ ψ x) (Pi.single i (EuclideanSpace.single k 1)) ^ 2 / 2 -/ fun_prop
  refine ⟨h _ (by fun_prop) (fun _ => sq_nonneg _) (fun x hx => by simp [z x hx]) fun γ => (b γ).int, ?_⟩
  --> ⊢ ∫ (x : Fin 2 → Space), kinetic ψ x + potential x * ψ x ^ 2 = C * ∑ γ, (∫ (ω : Ω), kin (grad fun y => ψ (Φ γ y)) (grad fun y => ψ (Φ γ y)) ω ∂μ + coul fun ω => ψ (Φ γ (X ω)))
  rw [h _ (by simp only [potential_eq]; fun_prop) (fun x => by rw [potential_eq]; unfold kinetic; /-> x : Cfg  ⊢ 0 ≤ ∑ i, ∑ k, (fderiv ℝ ψ x) (Pi.single i (EuclideanSpace.single k 1)) ^ 2 / 2 + 1 / ‖x 1 - x 0‖ * ψ x ^ 2 -/ positivity)
    fun x hx => by simp [z x hx, z' x hx, kinetic]]
  --> ⊢ C * ∑ γ, ∫ (ω : Ω), kinetic ψ (Φ γ (X ω)) + potential (Φ γ (X ω)) * ψ (Φ γ (X ω)) ^ 2 ∂μ = …
  all_goals simp only [kinetic_Φ s, potential_Φ]
  --> ⊢ C * ∑ x, ∫ (ω : Ω), kin (grad fun y => ψ (Φ x y)) (grad fun y => ψ (Φ x y)) ω + 1 / rr (X ω) * ψ (Φ x (X ω)) ^ 2 ∂μ = …
  · exact congrArg _ (Finset.sum_congr rfl fun γ _ => integral_add (k γ) ((b γ).mul_int inv_r12_int))
  --> ⊢ ∀ (γ : Fin 4 → Bool), Integrable (fun ω => … + 1 / rr (X ω) * ψ (Φ γ (X ω)) ^ 2) μ
  · exact fun γ => (k γ).add ((b γ).mul_int inv_r12_int)

theorem claim_of {E : ℝ} (h : ∀ f : H, E * BN f f ≤ BK f f + coul f.1.1) : Claim E := fun ψ s _ t => by
  --> ⊢ E * ∫ (x : Fin 2 → Space), ψ x ^ 2 ≤ ∫ (x : Fin 2 → Space), kinetic ψ x + potential x * ψ x ^ 2
  obtain ⟨C, p, e⟩ := energies
  --> C : ℝ;  p : 0 < C
  --> e : ∀ (ψ : Cfg → ℝ), Smooth ψ → tsupport ψ ⊆ Box → ∫ (x : Cfg), ψ x ^ 2 = C * ∑ γ, ∫ (ω : Ω), ψ (Φ γ (X ω)) ^ 2 ∂μ ∧ ∫ (x : Fin 2 → Space), kinetic ψ x + potential x * ψ x ^ 2 = C * ∑ γ, (∫ (ω : Ω), kin (grad fun y => ψ (Φ γ y)) (grad fun y => ψ (Φ γ y)) ω ∂μ + coul fun ω => ψ (Φ γ (X ω)))
  rw [(e ψ s t).1, (e ψ s t).2, mul_left_comm, Finset.mul_sum]
  --> ⊢ C * ∑ i, E * ∫ (ω : Ω), ψ (Φ i (X ω)) ^ 2 ∂μ ≤ C * ∑ γ, (∫ (ω : Ω), kin (grad fun y => ψ (Φ γ y)) (grad fun y => ψ (Φ γ y)) ω ∂μ + coul fun ω => ψ (Φ γ (X ω)))
  gcongr with γ
  --> γ : Fin 4 → Bool;  a✝ : γ ∈ Finset.univ
  --> ⊢ E * ∫ (ω : Ω), ψ (Φ γ (X ω)) ^ 2 ∂μ ≤ … + coul fun ω => ψ (Φ γ (X ω))
  have := h ⟨(fun ω => ψ (Φ γ (X ω)), grad fun y => ψ (Φ γ y)), adm_smooth (F := fun y => ψ (Φ γ y)) (s.comp (Φ_smooth γ)) fun y hy =>
    image_eq_zero_of_notMem_tsupport fun c => by
      --> y : W;  hy : y 0 = y 1 ∨ y 2 = y 3;  c : Φ γ y ∈ tsupport ψ  ⊢ False
      have := (lin_box _).1 (t _ c)
      --> this : gauge (refl γ y) < 1
      rw [gauge_refl] at this; simp [gauge, off] at this; clear * - this hy; /-> this : |y 0| + |y 1 - 1| < 1 ∧ |y 2| + |y 3 - 1| < 1 -/ grind⟩
  --> this : E * (BN ⟨(fun ω => ψ (Φ γ (X ω)), grad fun y => ψ (Φ γ y)), ⋯⟩) ⟨(fun ω => ψ (Φ γ (X ω)), grad fun y => ψ (Φ γ y)), ⋯⟩ ≤ (BK ⟨(fun ω => ψ (Φ γ (X ω)), grad fun y => ψ (Φ γ y)), ⋯⟩) ⟨(fun ω => ψ (Φ γ (X ω)), grad fun y => ψ (Φ γ y)), ⋯⟩ + coul (↑⟨(fun ω => ψ (Φ γ (X ω)), grad fun y => ψ (Φ γ y)), ⋯⟩).1
  simp only [pow_two]; /-> ⊢ E * ∫ (ω : Ω), ψ (Φ γ (X ω)) * ψ (Φ γ (X ω)) ∂μ ≤ … -/ exact this

lemma claim_cut {E : ℝ} (h : Claim E) {F : W → ℝ} (s : Smooth F) (sym : ∀ γ y, F (refl γ y) = F y)
    (z : ∀ y, y 0 = y 1 ∨ y 2 = y 3 → F y = 0) {θ b : ℝ → ℝ} (sθ : Smooth θ) (d : ∀ t, HasDerivAt θ (b t) t) (hb : ∀ t, |b t| ≤ 1)
    (θ0 : θ =ᶠ[𝓝 0] 0) : E * ∫ ω, θ (F (X ω)) ^ 2 ∂μ ≤ ∫ ω, kin (grad F) (grad F) ω ∂μ + coul fun ω => θ (F (X ω)) := by
  let ψ (x : Cfg) := if gauge (lin.symm x) < 1 then θ (F (lin.symm x)) else 0
  have cg : Continuous fun x => gauge (lin.symm x) := by unfold gauge; /-> ⊢ Continuous fun x => max (|lin.symm x 0 - off 0| + |lin.symm x 1 - off 1|) (|lin.symm x 2 - off 2| + |lin.symm x 3 - off 3|) -/ fun_prop
  have t : ∀ x ∈ tsupport ψ, gauge (lin.symm x) < 1 := fun x hx => by
    --> x : Cfg;  hx : x ∈ tsupport ψ  ⊢ gauge (lin.symm x) < 1
    by_contra c
    --> c : ¬gauge (lin.symm x) < 1  ⊢ False
    refine notMem_tsupport_iff_eventuallyEq.2 ?_ hx
    --> ⊢ ψ =ᶠ[𝓝 x] 0
    rcases (not_lt.1 c).eq_or_lt with e | l
    --> e : 1 = gauge (lin.symm x)
    · have : F (lin.symm x) = 0 := by
        generalize lin.symm x = y at e
        --> y : W;  e : 1 = gauge y  ⊢ F y = 0
        rw [← sym (fold y), refl_fold]; apply z; simp [gauge, off] at e ⊢; clear * - e; /-> e : 1 = max (|y 0| + |y 1 - 1|) (|y 2| + |y 3 - 1|)  ⊢ |y 0| = 1 - |y 1 - 1| ∨ |y 2| = 1 - |y 3 - 1| -/ grind
      filter_upwards [((s.continuous.comp lin.symm.continuous).tendsto' x 0 this).eventually θ0] with y hy
      --> y : Cfg;  hy : θ ((F ∘ ⇑lin.symm) y) = 0 ((F ∘ ⇑lin.symm) y)  ⊢ ψ y = 0 y
      exact ite_eq_right_iff.2 fun _ => hy
    --> l : 1 < gauge (lin.symm x)
    · filter_upwards [(cg.tendsto x).eventually (lt_mem_nhds l)] with y hy using if_neg hy.not_gt
  have sψ : Smooth ψ := contDiff_iff_contDiffAt.2 fun x => by
    --> x : Cfg  ⊢ ContDiffAt ℝ (↑⊤) ψ x
    by_cases hx : x ∈ tsupport ψ
    --> hx : x ∈ tsupport ψ
    · refine (sθ.comp (s.comp lin.symm.contDiff)).contDiffAt.congr_of_eventuallyEq ?_
      --> ⊢ ψ =ᶠ[𝓝 x] θ ∘ F ∘ ⇑lin.symm
      filter_upwards [(cg.tendsto x).eventually (gt_mem_nhds (t x hx))] with y hy using if_pos hy
    --> hx : x ∉ tsupport ψ
    · exact contDiffAt_const.congr_of_eventuallyEq (notMem_tsupport_iff_eventuallyEq.1 hx)
  have tb : tsupport ψ ⊆ Box := fun x hx => by simpa using (lin_box _).2 (t x hx)
  have cψ : HasCompactSupport ψ := ((isCompact_Icc (a := (-2 : W)) (b := 2)).image lin.continuous).of_isClosed_subset (isClosed_tsupport _)
    fun x hx => ⟨lin.symm x, by
      --> x : Cfg;  hx : x ∈ tsupport ψ  ⊢ lin.symm x ∈ Icc (-2) 2
      have := t x hx
      --> this : gauge (lin.symm x) < 1
      generalize lin.symm x = y at this
      --> y : W;  this : gauge y < 1  ⊢ y ∈ Icc (-2) 2
      clear * - this; simp [gauge, off] at this
      --> this : |y 0| + |y 1 - 1| < 1 ∧ |y 2| + |y 3 - 1| < 1
      constructor <;> intro k <;> fin_cases k <;> simp <;> grind, by simp⟩
  have near : ∀ γ (ω : Ω), ω.2 ∈ Orth → (fun y => ψ (Φ γ y)) =ᶠ[𝓝 (X ω)] fun y => θ (F y) := fun γ ω hω => by
    --> γ : Fin 4 → Bool;  ω : Ω;  hω : ω.2 ∈ Orth  ⊢ (fun y => ψ (Φ γ y)) =ᶠ[𝓝 (X ω)] fun y => θ (F y)
    have : gauge (X ω) < 1 := by
      have : X ω ∈ Dom := X_dom hω
      clear * - this; simp [gauge, off, Dom] at this ⊢; /-> this : 0 < X ω 0 ∧ X ω 0 < X ω 1 ∧ X ω 1 < 1 ∧ 0 < X ω 2 ∧ X ω 2 < X ω 3 ∧ X ω 3 < 1  ⊢ |X ω 0| + |X ω 1 - 1| < 1 ∧ |X ω 2| + |X ω 3 - 1| < 1 -/ grind
    filter_upwards [((by unfold gauge; fun_prop : Continuous gauge).tendsto _).eventually (gt_mem_nhds this)] with y hy
    --> y : W;  hy : gauge y < 1  ⊢ ψ (Φ γ y) = θ (F y)
    simp [ψ, Φ, gauge_refl, hy, sym]
  obtain ⟨C, p, e⟩ := energies
  --> C : ℝ;  p : 0 < C
  --> e : ∀ (ψ : Cfg → ℝ), Smooth ψ → tsupport ψ ⊆ Box → ∫ (x : Cfg), ψ x ^ 2 = C * ∑ γ, ∫ (ω : Ω), ψ (Φ γ (X ω)) ^ 2 ∂μ ∧ ∫ (x : Fin 2 → Space), kinetic ψ x + potential x * ψ x ^ 2 = C * ∑ γ, (∫ (ω : Ω), kin (grad fun y => ψ (Φ γ y)) (grad fun y => ψ (Φ γ y)) ω ∂μ + coul fun ω => ψ (Φ γ (X ω)))
  have := h ψ sψ cψ tb
  --> this : E * ∫ (x : Fin 2 → Space), ψ x ^ 2 ≤ ∫ (x : Fin 2 → Space), kinetic ψ x + potential x * ψ x ^ 2
  rw [(e ψ sψ tb).1, (e ψ sψ tb).2, mul_left_comm, Finset.mul_sum] at this
  --> this : C * ∑ i, E * ∫ (ω : Ω), ψ (Φ i (X ω)) ^ 2 ∂μ ≤ C * ∑ γ, (∫ (ω : Ω), kin (grad fun y => ψ (Φ γ y)) (grad fun y => ψ (Φ γ y)) ω ∂μ + coul fun ω => ψ (Φ γ (X ω)))
  obtain ⟨γ, -, l⟩ := Finset.exists_le_of_sum_le Finset.univ_nonempty (le_of_mul_le_mul_left this p)
  --> γ : Fin 4 → Bool
  --> l : E * ∫ (ω : Ω), ψ (Φ γ (X ω)) ^ 2 ∂μ ≤ ∫ (ω : Ω), kin (grad fun y => ψ (Φ γ y)) (grad fun y => ψ (Φ γ y)) ω ∂μ + coul fun ω => ψ (Φ γ (X ω))
  have ae : ∀ᵐ ω ∂μ, ψ (Φ γ (X ω)) = θ (F (X ω)) := ae_cell.mono fun ω hω => (near γ ω hω).self_of_nhds
  refine le_trans (le_of_eq (congrArg _ (integral_congr_ae (ae.mono fun ω e => by simp only [e])))) (l.trans (add_le_add ?_
    (le_of_eq (integral_congr_ae (ae.mono fun ω e => by simp only [e])))))
  --> ⊢ ∫ (ω : Ω), kin (grad fun y => ψ (Φ γ y)) (grad fun y => ψ (Φ γ y)) ω ∂μ ≤ …
  refine integral_mono_of_nonneg (ae_of_all _ (kin_nonneg _)) (kin_bd (grad_bd s) (grad_bd s)).int (ae_cell.mono fun ω hω => ?_)
  --> ω : Ω;  hω : ω.2 ∈ Orth
  --> ⊢ kin (grad fun y => ψ (Φ γ y)) (grad fun y => ψ (Φ γ y)) ω ≤ kin (grad F) (grad F) ω
  refine Finset.sum_le_sum fun i _ => ?_
  --> i : Fin 4;  x✝ : i ∈ Finset.univ
  --> ⊢ κ (idx ω.1 i) * grad (fun y => ψ (Φ γ y)) i ω * grad (fun y => ψ (Φ γ y)) i ω ≤ κ (idx ω.1 i) * grad F i ω * grad F i ω
  have : grad (fun y => ψ (Φ γ y)) i ω = b (F (X ω)) * grad F i ω := by
    simp only [grad, pd]; rw [(((d _).comp_hasFDerivAt _ (s.diff _).hasFDerivAt).congr_of_eventuallyEq (near γ ω hω)).fderiv]; /-> ⊢ (b (F (X ω)) • fderiv ℝ F (X ω)) (Pi.single (idx ω.1 i) 1) = b (F (X ω)) * (fderiv ℝ F (X ω)) (Pi.single (idx ω.1 i) 1) -/ rfl
  rw [this]
  --> ⊢ κ (idx ω.1 i) * (b (F (X ω)) * grad F i ω) * (b (F (X ω)) * grad F i ω) ≤ …
  nlinarith [mul_nonneg (mul_nonneg (κ_pos (idx ω.1 i)).le (sq_nonneg (grad F i ω))) (sub_nonneg.2 ((sq_le_one_iff_abs_le_one _).2 (hb (F (X ω)))))]

lemma cutoffs (M : ℝ) : ∃ (C : ℝ) (θ b : ℕ → ℝ → ℝ), (∀ n, Smooth (θ n) ∧ (∀ t, HasDerivAt (θ n) (b n t) t) ∧ (∀ t, |b n t| ≤ 1) ∧
    θ n =ᶠ[𝓝 0] 0 ∧ ∀ t, |θ n t| ≤ C) ∧ ∀ t, |t| ≤ M → Tendsto (fun n => θ n t) atTop (𝓝 t) := by
  let B : ContDiffBump (0 : ℝ) := ⟨|M| + 1, |M| + 2, by positivity, by linarith⟩
  let b (n : ℕ) (t : ℝ) := B t * smoothTransition (n * t ^ 2 - 1)
  have sb : ∀ n, Smooth (b n) := fun n => B.contDiff.mul (smoothTransition.contDiff.comp (by fun_prop))
  have le : ∀ n t, |b n t| ≤ B t := fun n t => by
    --> n : ℕ;  t : ℝ  ⊢ |b n t| ≤ ↑B t
    rw [abs_of_nonneg (mul_nonneg B.nonneg (smoothTransition.nonneg _))]; /-> ⊢ ↑B t * (↑n * t ^ 2 - 1).smoothTransition ≤ ↑B t -/ exact mul_le_of_le_one_right B.nonneg (smoothTransition.le_one _)
  have d : ∀ n t, HasDerivAt (fun t => ∫ s in 0..t, b n s) (b n t) t := fun n t => ((sb n).continuous.integral_hasStrictDerivAt 0 t).hasDerivAt
  refine ⟨∫ t, B t, fun n t => ∫ s in 0..t, b n s, b, fun n => ⟨?_, d n, fun t => (le n t).trans B.le_one, ?_, fun t => ?_⟩, fun t ht => ?_⟩
  --> n : ℕ  ⊢ Smooth ((fun n t => ∫ (s : ℝ) in 0..t, b n s) n)
  · exact contDiff_infty_iff_deriv.2 ⟨fun t => (d n t).differentiableAt, by rw [funext fun t => (d n t).deriv]; /-> ⊢ ContDiff ℝ (↑⊤) (b n) -/ exact sb n⟩
  --> n : ℕ  ⊢ (fun n t => ∫ (s : ℝ) in 0..t, b n s) n =ᶠ[𝓝 0] 0
  · obtain ⟨δ, p, hδ⟩ := Metric.eventually_nhds_iff.1 (((by fun_prop : Continuous fun t : ℝ => n * t ^ 2 - 1).tendsto 0).eventually (gt_mem_nhds (by simp : _ < (0 : ℝ))))
    --> δ : ℝ;  p : δ > 0;  hδ : ∀ ⦃y : ℝ⦄, dist y 0 < δ → ↑n * y ^ 2 - 1 < 0
    refine Metric.eventually_nhds_iff.2 ⟨δ, p, fun t ht => (intervalIntegral.integral_congr fun s hs => ?_).trans intervalIntegral.integral_zero⟩
    --> t : ℝ;  ht : dist t 0 < δ;  s : ℝ;  hs : s ∈ uIcc 0 t  ⊢ b n s = 0
    simp only [b, smoothTransition.zero_of_nonpos (hδ ((abs_sub_left_of_mem_uIcc hs).trans_lt ht)).le, mul_zero]
  --> n : ℕ;  t : ℝ  ⊢ |(fun n t => ∫ (s : ℝ) in 0..t, b n s) n t| ≤ ∫ (t : ℝ), ↑B t
  · rw [← norm_eq_abs, intervalIntegral.norm_integral_eq_norm_integral_uIoc]
    --> ⊢ ‖∫ (x : ℝ) in uIoc 0 t, b n x ∂volume‖ ≤ ∫ (t : ℝ), ↑B t
    exact (norm_integral_le_of_norm_le B.integrable (ae_of_all _ (le n))).trans (setIntegral_le_integral B.integrable (ae_of_all _ fun _ => B.nonneg))
  --> t : ℝ;  ht : |t| ≤ M  ⊢ Tendsto (fun n => (fun n t => ∫ (s : ℝ) in 0..t, b n s) n t) atTop (𝓝 t)
  · have := intervalIntegral.tendsto_integral_filter_of_dominated_convergence (μ := volume) (a := 0) (b := t) (l := atTop) (F := b) (f := fun _ => 1) (fun _ => 1)
      (.of_forall fun n => (sb n).continuous.aestronglyMeasurable) (.of_forall fun n => ae_of_all _ fun s _ => (le n s).trans B.le_one) (by simp) <| by
        --> ⊢ ∀ᵐ (x : ℝ), x ∈ uIoc 0 t → Tendsto (fun n => b n x) atTop (𝓝 1)
        filter_upwards [Measure.ae_ne volume (0 : ℝ)] with s s0 hs
        --> s : ℝ;  s0 : s ≠ 0;  hs : s ∈ uIoc 0 t  ⊢ Tendsto (fun n => b n s) atTop (𝓝 1)
        have one : B s = 1 := B.one_of_mem_closedBall ((abs_sub_left_of_mem_uIcc (uIoc_subset_uIcc hs)).trans (by simp only [B, sub_zero]; /-> ⊢ |t| ≤ |M| + 1 -/ linarith [le_abs_self M]))
        refine tendsto_const_nhds.congr' ?_
        --> ⊢ (fun x => 1) =ᶠ[atTop] fun n => b n s
        filter_upwards [(tendsto_natCast_atTop_atTop.atTop_mul_const (by positivity : 0 < s ^ 2)).eventually_ge_atTop 2] with n hn
        --> n : ℕ;  hn : 2 ≤ ↑n * s ^ 2  ⊢ 1 = b n s
        simp only [b]; /-> ⊢ 1 = ↑B s * (↑n * s ^ 2 - 1).smoothTransition -/ rw [one, smoothTransition.one_of_one_le (by linarith), one_mul]
    --> this : Tendsto (fun n => ∫ (x : ℝ) in 0..t, b n x) atTop (𝓝 (∫ (x : ℝ) in 0..t, 1))
    simpa using this

theorem of_claim {E : ℝ} (h : Claim E) (f : H) : E * BN f f ≤ BK f f + coul f.1.1 := by
  have good : ∀ (s : Finset (Fin 4 → ℕ)) (c : s → ℝ) (φ : H), φ = ∑ n, c n • em n → ∃ F : W → ℝ, Smooth F ∧ (∀ γ y, F (refl γ y) = F y) ∧
      (∀ y, y 0 = y 1 ∨ y 2 = y 3 → F y = 0) ∧ φ.1 = (fun ω => F (X ω), grad F) := by
    rintro s c _ rfl
    --> s : Finset (Fin 4 → ℕ);  c : ↥s → ℝ
    --> ⊢ ∃ F, Smooth F ∧ … ∧ … ∧ ↑(∑ n, c n • em ↑n) = (fun ω => F (X ω), grad F)
    refine ⟨fun y => ∑ n, c n * mode n y, ContDiff.sum fun n _ => contDiff_const.mul (mode_eig n).1, fun γ y => ?_, fun y hy => by simp [mode_wall _ y hy], ?_⟩
    --> γ : Fin 4 → Bool;  y : W
    --> ⊢ (fun y => ∑ n, c n * mode (↑n) y) (refl γ y) = (fun y => ∑ n, c n * mode (↑n) y) y
    · have : ∀ (a : ℕ) k, cos (a * π * refl γ y k) = cos (a * π * y k) := fun a k => by
        --> a : ℕ;  k : Fin 4  ⊢ cos (↑a * π * refl γ y k) = cos (↑a * π * y k)
        unfold refl; split_ifs; /-> h✝ : γ k = true  ⊢ cos (↑a * π * y k) = cos (↑a * π * y k) -/ rfl
        --> h✝ : ¬γ k = true  ⊢ cos (↑a * π * (2 * off k - y k)) = cos (↑a * π * y k)
        rcases (by fin_cases k <;> simp [off] : off k = 0 ∨ off k = 1) with e | e
        --> e : off k = 0
        · simp [e]
        --> e : off k = 1
        · rw [e, ← cos_nat_mul_two_pi_sub (a * π * y k) a]; congr 1; /-> ⊢ ↑a * π * (2 * 1 - y k) = ↑a * (2 * π) - ↑a * π * y k -/ ring
      simp only [mode, slater, this]
    --> ⊢ ↑(∑ n, c n • em ↑n) = (fun ω => (fun y => ∑ n, c n * mode (↑n) y) (X ω), grad fun y => ∑ n, c n * mode (↑n) y)
    · have d := fun y => (HasFDerivAt.fun_sum (u := Finset.univ) fun (n : s) _ => ((mode_eig n).1.diff y).hasFDerivAt.const_mul (c n)).fderiv
      --> d : ∀ (y : W), fderiv ℝ (fun y => ∑ i, c i * mode (↑i) y) y = ∑ i, c i • fderiv ℝ (mode ↑i) y
      ext
      --> x✝ : Ω  ⊢ (↑(∑ n, c n • em ↑n)).1 x✝ = ….1 x✝
      · simp [Prod.fst_sum, em]
      --> x✝¹ : Fin 4;  x✝ : Ω  ⊢ (↑(∑ n, c n • em ↑n)).2 x✝¹ x✝ = ….2 x✝¹ x✝
      · simp only [grad, pd, d]; /-> ⊢ (↑(∑ n, c n • em ↑n)).2 x✝¹ x✝ = (∑ i, c i • fderiv ℝ (mode ↑i) (X x✝)) (Pi.single (idx x✝.1 x✝¹) 1) -/ simp [Prod.snd_sum, em, grad, pd]
  choose s c φ hφ d k _ using fun n : ℕ => approx f (Nat.one_div_pos_of_nat (n := n))
  --> s : ℕ → Finset (Fin 4 → ℕ);  c : (n : ℕ) → ↥(s n) → ℝ;  φ : ℕ → ↥H
  --> hφ : ∀ (n : ℕ), φ n = ∑ n_1, c n n_1 • em ↑n_1;  d : ∀ (n : ℕ), ‖toL2 f - toL2 (φ n)‖ < 1 / (↑n + 1)
  --> k : ∀ (n : ℕ), (BK (φ n)) (φ n) ≤ (BK f) f
  --> a✝ : ∀ (n : ℕ) (n_1 : ↥(s n)), (BN (em ↑n_1)) (φ n) = (BN (em ↑n_1)) f
  have t : Tendsto (fun n => toL2 (φ n)) atTop (𝓝 (toL2 f)) := tendsto_iff_norm_sub_tendsto_zero.2 <|
    squeeze_zero (fun _ => norm_nonneg _) (fun n => by rw [norm_sub_rev]; exact (d n).le) tendsto_one_div_add_atTop_nhds_zero_nat
  obtain ⟨m, -, hm⟩ := (tendstoInMeasure_of_tendsto_Lp t).exists_seq_tendsto_ae
  --> m : ℕ → ℕ;  hm : ∀ᵐ (x : Ω) ∂μ, Tendsto (fun i => ↑↑(toL2 (φ (m i))) x) atTop (𝓝 (↑↑(toL2 f) x))
  obtain ⟨M, hM⟩ := (adm f).bd.le
  --> M : ℝ;  hM : ∀ (ω : Ω), ω.2 ∈ Orth → |(↑f).1 ω| ≤ M
  obtain ⟨C, θ, b, hθ, lim⟩ := cutoffs M
  --> C : ℝ;  θ b : ℕ → ℝ → ℝ
  --> hθ : ∀ (n : ℕ), Smooth (θ n) ∧ (∀ (t : ℝ), HasDerivAt (θ n) (b n t) t) ∧ (∀ (t : ℝ), |b n t| ≤ 1) ∧ θ n =ᶠ[𝓝 0] 0 ∧ ∀ (t : ℝ), |θ n t| ≤ C
  --> lim : ∀ (t : ℝ), |t| ≤ M → Tendsto (fun n => θ n t) atTop (𝓝 t)
  have ae : ∀ᵐ ω ∂μ, Tendsto (fun n => θ n ((φ (m n)).1.1 ω)) atTop (𝓝 (f.1.1 ω)) := by
    filter_upwards [hm, toL2_ae f, ae_all_iff.2 fun n => toL2_ae (φ n), ae_cell] with ω a e e' hω
    --> ω : Ω;  a : Tendsto (fun i => ↑↑(toL2 (φ (m i))) ω) atTop (𝓝 (↑↑(toL2 f) ω))
    --> e : ↑↑(toL2 f) ω = (↑f).1 ω;  e' : ∀ (i : ℕ), ↑↑(toL2 (φ i)) ω = (↑(φ i)).1 ω;  hω : ω.2 ∈ Orth
    simp only [e, e'] at a
    --> a : Tendsto (fun i => (↑(φ (m i))).1 ω) atTop (𝓝 ((↑f).1 ω))
    refine (lim _ (hM ω hω)).congr_dist (squeeze_zero (fun _ => dist_nonneg) (fun n => ?_) (tendsto_iff_dist_tendsto_zero.1 a))
    --> n : ℕ  ⊢ dist (θ n ((↑f).1 ω)) (θ n ((↑(φ (m n))).1 ω)) ≤ dist ((↑(φ (m n))).1 ω) ((↑f).1 ω)
    rw [dist_comm]
    --> ⊢ dist (θ n ((↑(φ (m n))).1 ω)) (θ n ((↑f).1 ω)) ≤ dist ((↑(φ (m n))).1 ω) ((↑f).1 ω)
    simpa [Real.dist_eq] using convex_univ.norm_image_sub_le_of_norm_hasDerivWithin_le (fun t _ => ((hθ n).2.1 t).hasDerivWithinAt)
      (fun t _ => (hθ n).2.2.1 t) (mem_univ (f.1.1 ω)) (mem_univ ((φ (m n)).1.1 ω))
  have dc : ∀ v : Ω → ℝ, Integrable v μ → Tendsto (fun n => ∫ ω, v ω * θ n ((φ (m n)).1.1 ω) ^ 2 ∂μ) atTop (𝓝 (∫ ω, v ω * f.1.1 ω ^ 2 ∂μ)) := fun v iv =>
    tendsto_integral_of_dominated_convergence (fun ω => ‖v ω‖ * C ^ 2)
      (fun n => iv.1.mul (((hθ n).1.continuous.measurable.comp (adm _).bd.meas).pow_const 2).aestronglyMeasurable) (iv.norm.mul_const _)
      (fun n => ae_of_all _ fun ω => by rw [norm_mul, norm_pow]; gcongr; exact (hθ n).2.2.2.2 _) (ae.mono fun ω a => (a.pow 2).const_mul _)
  have n := (dc _ (integrable_const 1)).const_mul E
  --> n : Tendsto (fun x => E * ∫ (ω : Ω), 1 * θ x ((↑(φ (m x))).1 ω) ^ 2 ∂μ) atTop (𝓝 (E * ∫ (ω : Ω), 1 * (↑f).1 ω ^ 2 ∂μ))
  simp only [one_mul] at n
  --> n : Tendsto (fun x => E * ∫ (ω : Ω), θ x ((↑(φ (m x))).1 ω) ^ 2 ∂μ) atTop (𝓝 (E * ∫ (ω : Ω), (↑f).1 ω ^ 2 ∂μ))
  simp only [BN_eq, ← pow_two]
  --> ⊢ E * ∫ (ω : Ω), (↑f).1 ω ^ 2 ∂μ ≤ (BK f) f + coul (↑f).1
  refine le_of_tendsto_of_tendsto' n ((dc _ inv_r12_int).const_add (BK f f)) fun n => ?_
  --> n : ℕ
  --> ⊢ E * ∫ (ω : Ω), θ n ((↑(φ (m n))).1 ω) ^ 2 ∂μ ≤ (BK f) f + ∫ (ω : Ω), 1 / r12 ω * θ n ((↑(φ (m n))).1 ω) ^ 2 ∂μ
  obtain ⟨F, sF, sym, z, e⟩ := good _ _ _ (hφ (m n))
  --> F : W → ℝ;  sF : Smooth F;  sym : ∀ (γ : Fin 4 → Bool) (y : W), F (refl γ y) = F y
  --> z : ∀ (y : W), y 0 = y 1 ∨ y 2 = y 3 → F y = 0;  e : ↑(φ (m n)) = (fun ω => F (X ω), grad F)
  have := k (m n)
  --> this : (BK (φ (m n))) (φ (m n)) ≤ (BK f) f
  rw [BK_eq, e] at this; rw [e]
  --> this : ∫ (ω : Ω), kin (fun ω => F (X ω), grad F).2 (fun ω => F (X ω), grad F).2 ω ∂μ ≤ (BK f) f
  --> ⊢ E * ∫ (ω : Ω), θ n ((fun ω => F (X ω), grad F).1 ω) ^ 2 ∂μ ≤ (BK f) f + ∫ (ω : Ω), 1 / r12 ω * θ n ((fun ω => F (X ω), grad F).1 ω) ^ 2 ∂μ
  exact (claim_cut h sF sym z (hθ n).1 (hθ n).2.1 (hθ n).2.2.1 (hθ n).2.2.2.1).trans (add_le_add this le_rfl)
end Dot
end
/-! ## Löwdin's inner projection, and the Weinstein–Aronszajn count -/
noncomputable section
namespace Dot
open Real Set Filter Topology Function

def pp (p : Fin 4 → Ω → ℝ) : ℝ := ∫ ω, ∑ i, (κ (idx ω.1 i))⁻¹ * p i ω ^ 2 ∂μ
/-- `V ≥ |k⟩⟨k|V⁻¹|k⟩⁻¹⟨k|`. -/
lemma inner_projection {ψ k : Ω → ℝ} (b : Bd ψ) (ik : Integrable k μ) (ir : Integrable (fun ω => r12 ω * k ω ^ 2) μ) :
    -2 * ∫ ω, k ω * ψ ω ∂μ ≤ coul ψ + ∫ ω, r12 ω * k ω ^ 2 ∂μ := by
  rw [coul, ← integral_const_mul, ← integral_add (b.sq.mul_int inv_r12_int) ir]
  --> ⊢ ∫ (a : Ω), -2 * (k a * ψ a) ∂μ ≤ ∫ (a : Ω), 1 / r12 a * ψ a ^ 2 + r12 a * k a ^ 2 ∂μ
  refine integral_mono ((b.mul_int ik).const_mul _) ((b.sq.mul_int inv_r12_int).add ir) fun ω => ?_
  --> ω : Ω  ⊢ -2 * (k ω * ψ ω) ≤ 1 / r12 ω * ψ ω ^ 2 + r12 ω * k ω ^ 2
  have := r12_pos ω
  --> this : 0 < r12 ω
  dsimp only; rw [← sub_nonneg]
  --> ⊢ 0 ≤ 1 / r12 ω * ψ ω ^ 2 + r12 ω * k ω ^ 2 - -2 * (k ω * ψ ω)
  exact (by positivity : 0 ≤ (ψ ω + r12 ω * k ω) ^ 2 / r12 ω).trans_eq (by field_simp; /-> ⊢ (ψ ω + r12 ω * k ω) ^ 2 = ψ ω ^ 2 + r12 ω ^ 2 * k ω ^ 2 - -(ψ ω * r12 ω * k ω * 2) -/ ring)
/-- The price of a flux that isn't quite the gradient. -/
lemma mismatch (f g : H) {p d} (h : Flux p d) (c : ℝ) : 2 * (∫ ω, d ω * g.1.1 ω ∂μ + c * ∫ ω, d ω * f.1.1 ω ∂μ) ≤
    BK g g + 2 * c * BK g f + c ^ 2 * BK f f + pp p := by
  have a : ∀ u : H, 2 * ∫ ω, d ω * u.1.1 ω ∂μ ≤ BK u u + pp p := fun u => by
    --> u : ↥H  ⊢ 2 * ∫ (ω : Ω), d ω * (↑u).1 ω ∂μ ≤ (BK u) u + pp p
    have ip := (Bd.sum (s := Finset.univ) fun i _ => (Bd.cell fun c => (κ (idx c i))⁻¹).mul (h.bd i).sq).int
    --> ip : Integrable (fun ω => ∑ i, (κ (idx ω.1 i))⁻¹ * p i ω ^ 2) μ
    rw [← h.green _ _ (adm u), BK_eq, pp, ← integral_const_mul, ← integral_add (kin_int u u) ip]
    --> ⊢ ∫ (a : Ω), 2 * ∑ i, p i a * (↑u).2 i a ∂μ ≤ ∫ (a : Ω), kin (↑u).2 (↑u).2 a + ∑ i, (κ (idx a.1 i))⁻¹ * p i a ^ 2 ∂μ
    refine integral_mono ((Bd.sum fun i _ => (h.bd i).mul ((adm u).bdG i)).int.const_mul _) ((kin_int u u).add ip) fun ω => ?_
    --> ω : Ω  ⊢ 2 * ∑ i, p i ω * (↑u).2 i ω ≤ kin (↑u).2 (↑u).2 ω + ∑ i, (κ (idx ω.1 i))⁻¹ * p i ω ^ 2
    simp only [kin, Finset.mul_sum, ← Finset.sum_add_distrib]
    --> ⊢ ∑ i, 2 * (p i ω * (↑u).2 i ω) ≤ ∑ x, (κ (idx ω.1 x) * (↑u).2 x ω * (↑u).2 x ω + (κ (idx ω.1 x))⁻¹ * p x ω ^ 2)
    refine Finset.sum_le_sum fun i _ => ?_
    --> i : Fin 4;  x✝ : i ∈ Finset.univ
    --> ⊢ 2 * (p i ω * (↑u).2 i ω) ≤ κ (idx ω.1 i) * (↑u).2 i ω * (↑u).2 i ω + (κ (idx ω.1 i))⁻¹ * p i ω ^ 2
    have := κ_pos (idx ω.1 i)
    --> this : 0 < κ (idx ω.1 i)
    rw [← sub_nonneg]
    --> ⊢ 0 ≤ κ (idx ω.1 i) * (↑u).2 i ω * (↑u).2 i ω + (κ (idx ω.1 i))⁻¹ * p i ω ^ 2 - 2 * (p i ω * (↑u).2 i ω)
    exact (by positivity : 0 ≤ (κ (idx ω.1 i) * u.1.2 i ω - p i ω) ^ 2 / κ (idx ω.1 i)).trans_eq (by field_simp; /-> ⊢ (κ (idx ω.1 i) * (↑u).2 i ω - p i ω) ^ 2 = κ (idx ω.1 i) ^ 2 * (↑u).2 i ω ^ 2 + p i ω ^ 2 - κ (idx ω.1 i) * (↑u).2 i ω * p i ω * 2 -/ ring)
  have b := a (g + c • f)
  --> b : 2 * ∫ (ω : Ω), d ω * (↑(g + c • f)).1 ω ∂μ ≤ (BK (g + c • f)) (g + c • f) + pp p
  have e : ∫ ω, d ω * (g + c • f).1.1 ω ∂μ = ∫ ω, d ω * g.1.1 ω ∂μ + c * ∫ ω, d ω * f.1.1 ω ∂μ := by
    rw [← integral_const_mul, ← integral_add ((adm g).bd.mul_int h.int) (((adm f).bd.mul_int h.int).const_mul c)]
    --> ⊢ ∫ (ω : Ω), d ω * (↑(g + c • f)).1 ω ∂μ = ∫ (a : Ω), d a * (↑g).1 a + c * (d a * (↑f).1 a) ∂μ
    congr 1; ext ω; simp; /-> ω : Ω  ⊢ d ω * ((↑g).1 ω + c * (↑f).1 ω) = d ω * (↑g).1 ω + c * (d ω * (↑f).1 ω) -/ ring
  rw [e] at b
  --> b : 2 * (∫ (ω : Ω), d ω * (↑g).1 ω ∂μ + c * ∫ (ω : Ω), d ω * (↑f).1 ω ∂μ) ≤ (BK (g + c • f)) (g + c • f) + pp p
  simp only [map_add, map_smul, LinearMap.add_apply, LinearMap.smul_apply, smul_eq_mul, BK_comm f g] at b
  --> b : … ≤ (BK g) g + c * (BK g) f + c * ((BK g) f + c * (BK f) f) + pp p
  linarith
/-- Minus the Weinstein–Aronszajn form, less the price of the flux. -/
def margin (E₀ η c K P N kg R : ℝ) : ℝ := K - (E₀ - η) * N - 2 * kg - R - (K - 2 * (kg + E₀ * N) + P) / c

theorem lower {m : ℕ} (T : (Fin m → ℝ) →ₗ[ℝ] H) (low : Finset (Fin 4 → ℕ)) {E E₀ η c Λ : ℝ} (card : low.card ≤ m)
    (hlow : ∀ n : Fin 4 → ℕ, n 0 < n 1 → n 2 < n 3 → lam n < Λ → n ∈ low) (c0 : 0 < c) (c1 : c ≤ 1)
    (quad : ∀ f g : ℝ, η * g ^ 2 ≤ ((1 - c) * Λ - E₀) * f ^ 2 + (E₀ - E) * (f + g) ^ 2)
    (h : ∀ t ≠ 0, ∃ p k, Flux p (fun ω => k ω + E₀ * (T t).1.1 ω) ∧ Integrable (fun ω => r12 ω * (k : Ω → ℝ) ω ^ 2) μ ∧
      0 < margin E₀ η c (BK (T t) (T t)) (pp p) (BN (T t) (T t)) (∫ ω, k ω * (T t).1.1 ω ∂μ) (∫ ω, r12 ω * k ω ^ 2 ∂μ)) : Claim E := by
  let O : H →ₗ[ℝ] (low → ℝ) := LinearMap.pi fun n => BN (em n)
  have gap : ∀ f g : H, O f = 0 → η * BN g g ≤ (1 - c) * BK f f - E₀ * BN f f + (E₀ - E) * BN (f + g) (f + g) := fun f g o => by
    --> f g : ↥H;  o : O f = 0
    --> ⊢ η * (BN g) g ≤ (1 - c) * (BK f) f - E₀ * (BN f) f + (E₀ - E) * (BN (f + g)) (f + g)
    have s := mul_le_mul_of_nonneg_left (spectral f Λ fun n a b l => congrFun o ⟨n, hlow n a b l⟩) (sub_nonneg.2 c1)
    --> s : (1 - c) * (Λ * (BN f) f) ≤ (1 - c) * (BK f) f
    have i := fun (f : H) (a : ℝ) => ((adm f).bd.mul (adm f).bd).int.const_mul a
    --> i : ∀ (f : ↥H) (a : ℝ), Integrable (fun x => a * ((↑f).1 x * (↑f).1 x)) μ
    have : η * BN g g ≤ ((1 - c) * Λ - E₀) * BN f f + (E₀ - E) * BN (f + g) (f + g) := by
      simp only [BN_eq, ← integral_const_mul]; rw [← integral_add (i _ _) (i _ _)]
      --> ⊢ ∫ (a : Ω), η * ((↑g).1 a * (↑g).1 a) ∂μ ≤ ∫ (a : Ω), ((1 - c) * Λ - E₀) * ((↑f).1 a * (↑f).1 a) + (E₀ - E) * ((↑(f + g)).1 a * (↑(f + g)).1 a) ∂μ
      exact integral_mono (i _ _) ((i _ _).add (i _ _)) fun ω => by simpa [pow_two] using quad (f.1.1 ω) (g.1.1 ω)
    linarith
  have key : ∀ t ≠ 0, ∀ f, O f = 0 → E * BN (f + T t) (f + T t) < BK (f + T t) (f + T t) + coul (f + T t).1.1 := fun t ht f o => by
    --> t : Fin m → ℝ;  ht : t ≠ 0;  f : ↥H;  o : O f = 0
    --> ⊢ E * (BN (f + T t)) (f + T t) < (BK (f + T t)) (f + T t) + coul (↑(f + T t)).1
    obtain ⟨p, k, fl, ir, pos⟩ := h t ht
    --> p : Fin 4 → Ω → ℝ;  k : Ω → ℝ;  fl : Flux p fun ω => k ω + E₀ * (↑(T t)).1 ω
    --> ir : Integrable (fun ω => r12 ω * k ω ^ 2) μ
    --> pos : 0 < margin E₀ η c ((BK (T t)) (T t)) (pp p) ((BN (T t)) (T t)) (∫ (ω : Ω), k ω * (↑(T t)).1 ω ∂μ) (∫ (ω : Ω), r12 ω * k ω ^ 2 ∂μ)
    generalize T t = g at *
    --> g : ↥H;  fl : Flux p fun ω => k ω + E₀ * (↑g).1 ω
    --> pos : 0 < margin E₀ η c ((BK g) g) (pp p) ((BN g) g) (∫ (ω : Ω), k ω * (↑g).1 ω ∂μ) (∫ (ω : Ω), r12 ω * k ω ^ 2 ∂μ)
    --> ⊢ E * (BN (f + g)) (f + g) < (BK (f + g)) (f + g) + coul (↑(f + g)).1
    have ik : Integrable k μ := (fl.int.sub ((adm g).bd.int.const_mul E₀)).congr (ae_of_all _ fun ω => by simp)
    have e : ∀ u : H, ∫ ω, (k ω + E₀ * g.1.1 ω) * u.1.1 ω ∂μ = ∫ ω, k ω * u.1.1 ω ∂μ + E₀ * BN g u := fun u => by
      --> u : ↥H
      --> ⊢ ∫ (ω : Ω), (k ω + E₀ * (↑g).1 ω) * (↑u).1 ω ∂μ = ∫ (ω : Ω), k ω * (↑u).1 ω ∂μ + E₀ * (BN g) u
      rw [BN_eq, ← integral_const_mul, ← integral_add ((adm u).bd.mul_int ik) (((adm g).bd.mul (adm u).bd).int.const_mul _)]
      --> ⊢ ∫ (ω : Ω), (k ω + E₀ * (↑g).1 ω) * (↑u).1 ω ∂μ = ∫ (a : Ω), k a * (↑u).1 a + E₀ * ((↑g).1 a * (↑u).1 a) ∂μ
      congr 1; ext ω; /-> ω : Ω  ⊢ (k ω + E₀ * (↑g).1 ω) * (↑u).1 ω = k ω * (↑u).1 ω + E₀ * ((↑g).1 ω * (↑u).1 ω) -/ ring
    have v := inner_projection (adm (f + g)).bd ik ir
    --> v : -2 * ∫ (ω : Ω), k ω * (↑(f + g)).1 ω ∂μ ≤ coul (↑(f + g)).1 + ∫ (ω : Ω), r12 ω * k ω ^ 2 ∂μ
    rw [show ∫ ω, k ω * (f + g).1.1 ω ∂μ = _ from Eq.trans (by simp [mul_add]) (integral_add ((adm f).bd.mul_int ik) ((adm g).bd.mul_int ik))] at v
    --> v : -2 * (∫ (a : Ω), k a * (↑f).1 a ∂μ + ∫ (a : Ω), k a * (↑g).1 a ∂μ) ≤ …
    have b := mismatch f g fl c
    --> b : 2 * (∫ (ω : Ω), (k ω + E₀ * (↑g).1 ω) * (↑g).1 ω ∂μ + c * ∫ (ω : Ω), (k ω + E₀ * (↑g).1 ω) * (↑f).1 ω ∂μ) ≤ (BK g) g + 2 * c * (BK g) f + c ^ 2 * (BK f) f + pp p
    have q := gap f g o
    --> q : η * (BN g) g ≤ (1 - c) * (BK f) f - E₀ * (BN f) f + (E₀ - E) * (BN (f + g)) (f + g)
    simp only [e] at b
    --> b : 2 * (∫ (ω : Ω), k ω * (↑g).1 ω ∂μ + E₀ * (BN g) g + c * (∫ (ω : Ω), k ω * (↑f).1 ω ∂μ + E₀ * (BN g) f)) ≤ …
    simp only [map_add, LinearMap.add_apply, BK_comm f g, BN_comm f g] at q ⊢
    --> q : η * (BN g) g ≤ (1 - c) * (BK f) f - E₀ * (BN f) f + (E₀ - E) * ((BN f) f + (BN g) f + ((BN g) f + (BN g) g))
    --> ⊢ E * ((BN f) f + (BN g) f + ((BN g) f + (BN g) g)) < (BK f) f + (BK g) f + ((BK g) f + (BK g) g) + coul (↑(f + g)).1
    rw [margin, sub_pos, div_lt_iff₀ c0] at pos
    --> pos : (BK g) g - 2 * (∫ (ω : Ω), k ω * (↑g).1 ω ∂μ + E₀ * (BN g) g) + pp p < ((BK g) g - (E₀ - η) * (BN g) g - 2 * ∫ (ω : Ω), k ω * (↑g).1 ω ∂μ - ∫ (ω : Ω), r12 ω * k ω ^ 2 ∂μ) * c
    refine lt_of_mul_lt_mul_left ?_ c0.le
    --> ⊢ c * (E * …) < c * (… + coul (↑(f + g)).1)
    linarith [mul_le_mul_of_nonneg_left q c0.le, mul_le_mul_of_nonneg_left v c0.le]
  have inj : Injective (O ∘ₗ T) := (injective_iff_map_eq_zero _).2 fun t o => by
    --> t : Fin m → ℝ;  o : (O ∘ₗ T) t = 0  ⊢ t = 0
    by_contra ht
    --> ht : ¬t = 0  ⊢ False
    have := key t ht (-T t) (by simpa using o)
    --> this : E * (BN (-T t + T t)) (-T t + T t) < (BK (-T t + T t)) (-T t + T t) + coul (↑(-T t + T t)).1
    rw [neg_add_cancel] at this; /-> this : E * (BN 0) 0 < (BK 0) 0 + coul (↑0).1 -/ simp [coul] at this
  have surj := (LinearMap.injective_iff_surjective_of_finrank_eq_finrank
    (le_antisymm (LinearMap.finrank_le_finrank_of_injective inj) (by simpa using card))).1 inj
  --> surj : Surjective ⇑(O ∘ₗ T)
  refine claim_of fun ψ => ?_
  --> ψ : ↥H  ⊢ E * (BN ψ) ψ ≤ (BK ψ) ψ + coul (↑ψ).1
  obtain ⟨t, o⟩ := surj (O ψ)
  --> t : Fin m → ℝ;  o : (O ∘ₗ T) t = O ψ
  by_cases ht : t = 0
  --> ht : t = 0
  · have q := gap ψ 0 (by rw [← o, ht, map_zero])
    --> q : η * (BN 0) 0 ≤ (1 - c) * (BK ψ) ψ - E₀ * (BN ψ) ψ + (E₀ - E) * (BN (ψ + 0)) (ψ + 0)
    have : 0 ≤ coul ψ.1.1 := integral_nonneg fun ω => by have := r12_pos ω; /-> ω : Ω;  this : 0 < r12 ω  ⊢ 0 ω ≤ 1 / r12 ω * (↑ψ).1 ω ^ 2 -/ positivity
    simp only [map_zero, add_zero] at q
    --> q : η * 0 ≤ (1 - c) * (BK ψ) ψ - E₀ * (BN ψ) ψ + (E₀ - E) * (BN ψ) ψ
    linarith [mul_nonneg c0.le (BK_nonneg ψ)]
  --> ht : ¬t = 0
  · have := key t ht (ψ - T t) (by rw [map_sub, ← o]; /-> ⊢ (O ∘ₗ T) t - O (T t) = 0 -/ exact sub_self _)
    --> this : E * (BN (ψ - T t + T t)) (ψ - T t + T t) < (BK (ψ - T t + T t)) (ψ - T t + T t) + coul (↑(ψ - T t + T t)).1
    rw [sub_add_cancel] at this; /-> this : E * (BN ψ) ψ < (BK ψ) ψ + coul (↑ψ).1 -/ exact this.le
end Dot
end
/-! ## Counting the low modes, and other small tools -/
noncomputable section
namespace Dot
open Finset

lemma count_modes {N m : ℕ} {Λ : ℝ} (level : ℕ → ℕ → ℝ) (e : ∀ x y, level x y = Real.pi ^ 2 * (x / length ^ 2 + y / width ^ 2))
    (hx : Λ ≤ level (N ^ 2) 1) (hy : Λ ≤ level 1 (N ^ 2)) (c : ∑ i ∈ range N, ∑ j ∈ range N, ∑ k ∈ range N, ∑ l ∈ range N,
      (if i < j ∧ k < l ∧ level (i ^ 2 + j ^ 2) (k ^ 2 + l ^ 2) < Λ then 1 else 0) ≤ m) :
    ∃ low : Finset (Fin 4 → ℕ), low.card ≤ m ∧ ∀ v : Fin 4 → ℕ, v 0 < v 1 → v 2 < v 3 → lam v < Λ → v ∈ low := by
  refine ⟨((range N ×ˢ range N ×ˢ range N ×ˢ range N).filter fun p => p.1 < p.2.1 ∧ p.2.2.1 < p.2.2.2 ∧
    level (p.1 ^ 2 + p.2.1 ^ 2) (p.2.2.1 ^ 2 + p.2.2.2 ^ 2) < Λ).image fun p => ![p.1, p.2.1, p.2.2.1, p.2.2.2], card_image_le.trans ?_, fun v a b l => ?_⟩
  --> ⊢ #({p ∈ range N ×ˢ range N ×ˢ range N ×ˢ range N | p.1 < p.2.1 ∧ p.2.2.1 < p.2.2.2 ∧ level (p.1 ^ 2 + p.2.1 ^ 2) (p.2.2.1 ^ 2 + p.2.2.2 ^ 2) < Λ}) ≤ m
  · rw [card_filter]; /-> ⊢ (∑ i ∈ …, if i.1 < i.2.1 ∧ i.2.2.1 < i.2.2.2 ∧ level (i.1 ^ 2 + i.2.1 ^ 2) (i.2.2.1 ^ 2 + i.2.2.2 ^ 2) < Λ then 1 else 0) ≤ m -/ simpa only [sum_product] using c
  --> v : Fin 4 → ℕ;  a : v 0 < v 1;  b : v 2 < v 3;  l : lam v < Λ
  --> ⊢ v ∈ image (fun p => ![p.1, p.2.1, p.2.2.1, p.2.2.2]) ({p ∈ range N ×ˢ range N ×ˢ range N ×ˢ range N | p.1 < p.2.1 ∧ p.2.2.1 < p.2.2.2 ∧ level (p.1 ^ 2 + p.2.1 ^ 2) (p.2.2.1 ^ 2 + p.2.2.2 ^ 2) < Λ})
  · rw [show lam v = level (v 0 ^ 2 + v 1 ^ 2) (v 2 ^ 2 + v 3 ^ 2) by simp [e, lam, κ, Fin.sum_univ_four]; ring] at l
    --> l : level (v 0 ^ 2 + v 1 ^ 2) (v 2 ^ 2 + v 3 ^ 2) < Λ
    have mono : ∀ {x y x' y'}, x ≤ x' → y ≤ y' → level x y ≤ level x' y' := fun _ _ => by rw [e, e]; /-> x✝¹ : x✝² ≤ x'✝;  x✝ : y✝ ≤ y'✝  ⊢ Real.pi ^ 2 * (↑x✝² / length ^ 2 + ↑y✝ / width ^ 2) ≤ Real.pi ^ 2 * (↑x'✝ / length ^ 2 + ↑y'✝ / width ^ 2) -/ gcongr
    have x : v 1 < N := not_le.1 fun h => l.not_ge (hx.trans (mono (by nlinarith) (by nlinarith)))
    have y : v 3 < N := not_le.1 fun h => l.not_ge (hy.trans (mono (by nlinarith) (by nlinarith)))
    exact mem_image.2 ⟨(v 0, v 1, v 2, v 3), by simp [a, b, l, x, y, a.trans x, b.trans y], by ext k; /-> k : Fin (Nat.succ 3)  ⊢ ![(v 0, v 1, v 2, v 3).1, (v 0, v 1, v 2, v 3).2.1, (v 0, v 1, v 2, v 3).2.2.1, (v 0, v 1, v 2, v 3).2.2.2] k = v k -/ fin_cases k <;> rfl⟩
lemma quad_of {η A B : ℝ} (p : 0 < A + B) (h : η * (A + B) ≤ A * B) (f g : ℝ) : η * g ^ 2 ≤ A * f ^ 2 + B * (f + g) ^ 2 :=
  le_of_mul_le_mul_left (by nlinarith [sq_nonneg ((A + B) * f + B * g), mul_le_mul_of_nonneg_right h (sq_nonneg g)]) p
lemma psd_fin {m : ℕ} {A : ℕ → ℕ → ℝ} {s : ℝ} (h : ∀ x : ℕ → ℝ, 0 ≤ ∑ i ∈ range m, ∑ j ∈ range m, x i * (A i j - if i = j then s else 0) * x j)
    (t : Fin m → ℝ) : s * ∑ f, t f ^ 2 ≤ ∑ f : Fin m, ∑ g : Fin m, t f * t g * A f g := by
  have := h fun i => if h : i < m then t ⟨i, h⟩ else 0
  --> this : 0 ≤ ∑ i ∈ range m, ∑ j ∈ range m, (if h : i < m then t ⟨i, h⟩ else 0) * (A i j - if i = j then s else 0) * if h : j < m then t ⟨j, h⟩ else 0
  simp only [sum_range, Fin.is_lt, dite_true, Fin.eta, mul_sub, sub_mul, sum_sub_distrib, Fin.val_inj, mul_ite, ite_mul, mul_zero, zero_mul, sum_ite_eq, mem_univ, if_true, sub_nonneg] at this
  --> this : (∑ x, if ↑x ∈ range m then t x * s * t x else 0) ≤ ∑ x, ∑ x_1, t x * A ↑x ↑x_1 * t x_1
  simpa only [mul_sum, pow_two, mul_comm, mul_left_comm, mem_range, Fin.is_lt, if_true] using this
lemma sum_sq_pos {m : ℕ} {t : Fin m → ℝ} (ht : t ≠ 0) : 0 < ∑ f, t f ^ 2 := by
  obtain ⟨f, hf⟩ := Function.ne_iff.1 ht
  exact sum_pos' (fun _ _ => sq_nonneg _) ⟨f, mem_univ _, sq_pos_of_ne_zero hf⟩
lemma positive_of {m : ℕ} {M A : ℕ → ℕ → ℝ} {s : ℝ} (s0 : 0 < s) (e : ∀ f < m, ∀ g < m, |M f g - A f g| ≤ s)
    (h : ∀ x : ℕ → ℝ, 0 ≤ ∑ i ∈ range m, ∑ j ∈ range m, x i * (A i j - if i = j then (m + 1) * s else 0) * x j)
    {t : Fin m → ℝ} (ht : t ≠ 0) : 0 < ∑ f : Fin m, ∑ g : Fin m, t f * t g * M f g := by
  have : ∑ f : Fin m, ∑ g : Fin m, t f * t g * A f g ≤ ∑ f : Fin m, ∑ g : Fin m, (t f * t g * M f g + (s / 2 * t f ^ 2 + s / 2 * t g ^ 2)) :=
    sum_le_sum fun f _ => sum_le_sum fun g _ => by
      --> f : Fin m;  x✝¹ : f ∈ univ;  g : Fin m;  x✝ : g ∈ univ
      --> ⊢ t f * t g * A ↑f ↑g ≤ t f * t g * M ↑f ↑g + (s / 2 * t f ^ 2 + s / 2 * t g ^ 2)
      obtain ⟨a, b⟩ := abs_le.1 (e f f.2 g g.2)
      --> a : -s ≤ M ↑f ↑g - A ↑f ↑g;  b : M ↑f ↑g - A ↑f ↑g ≤ s
      nlinarith [mul_nonneg (sub_nonneg.2 a) (sq_nonneg (t f + t g)), mul_nonneg (sub_nonneg.2 b) (sq_nonneg (t f - t g))]
  simp only [sum_add_distrib, ← mul_sum, sum_const, card_univ, Fintype.card_fin, nsmul_eq_mul] at this
  --> this : ∑ f, ∑ g, t f * t g * A ↑f ↑g ≤ ∑ x, ∑ x_1, t x * t x_1 * M ↑x ↑x_1 + (s / 2 * (↑m * ∑ i, t i ^ 2) + s / 2 * (↑m * ∑ i, t i ^ 2))
  linarith [psd_fin h t, mul_pos s0 (sum_sq_pos ht)]
/-- `f` has the integral `x` over the fundamental domain. -/
def Has (f : Ω → ℝ) (x : ℝ) : Prop := Integrable f μ ∧ ∫ ω, f ω ∂μ = x
lemma _root_.MeasureTheory.Integrable.has {f : Ω → ℝ} (h : Integrable f μ) : Has f (∫ ω, f ω ∂μ) := ⟨h, rfl⟩
lemma Has.smul {f x} (h : Has f x) (a : ℝ) : Has (fun ω => a * f ω) (a * x) := ⟨h.1.const_mul a, by rw [integral_const_mul, h.2]⟩
lemma Has.add {f g x y} (a : Has f x) (b : Has g y) : Has (fun ω => f ω + g ω) (x + y) := ⟨a.1.add b.1, by rw [integral_add a.1 b.1, a.2, b.2]⟩
lemma Has.above {f g : Ω → ℝ} {x} (h : Has f x) (m : AEStronglyMeasurable g μ) (p : ∀ ω, 0 ≤ g ω) (l : ∀ ω : Ω, ω.2 ∈ Orth → g ω ≤ f ω) :
    Integrable g μ ∧ ∫ ω, g ω ∂μ ≤ x :=
  ⟨h.1.mono' m (ae_cell.mono fun ω hω => by rw [Real.norm_of_nonneg (p ω)]; exact l ω hω), h.2 ▸ integral_mono_of_nonneg (ae_of_all _ p) h.1 (ae_cell.mono l)⟩
end Dot
end
/-! ## Sums of powers: their derivatives, their values on faces, and their integrals -/
noncomputable section
namespace Dot
open Real Finset Function

abbrev T4 := ℕ → ℕ → ℕ → ℕ → ℝ
/-- `f` has the integral `x` over the orthant. -/
def HI (f : W → ℝ) (x : ℝ) : Prop := Integrable f ν ∧ ∫ w, f w ∂ν = x
lemma HI.congr {f g x y} (h : HI f x) (e : ∀ w, f w = g w) (e' : x = y) : HI g y := funext e ▸ e' ▸ h
lemma HI.smul {f x} (h : HI f x) (a : ℝ) : HI (fun w => a * f w) (a * x) := ⟨h.1.const_mul a, by rw [integral_const_mul, h.2]⟩
lemma HI.sum {ι} {s : Finset ι} {f : ι → W → ℝ} {x : ι → ℝ} (h : ∀ i ∈ s, HI (f i) (x i)) : HI (fun w => ∑ i ∈ s, f i w) (∑ i ∈ s, x i) :=
  ⟨integrable_finsetSum _ fun i hi => (h i hi).1, (integral_finsetSum _ fun i hi => (h i hi).1).trans (sum_congr rfl fun i hi => (h i hi).2)⟩
def S4 (n : ℕ → ℕ) (F : T4) : ℝ := ∑ i ∈ range (n 0), ∑ j ∈ range (n 1), ∑ k ∈ range (n 2), ∑ l ∈ range (n 3), F i j k l
lemma S4_mul (n F) (x : ℝ) : x * S4 n F = S4 n fun i j k l => x * F i j k l := by simp only [S4, mul_sum]
lemma S4_add (n F G) : S4 n F + S4 n G = S4 n fun i j k l => F i j k l + G i j k l := by simp only [S4, sum_add_distrib]
lemma S4_neg (n F) : -S4 n F = S4 n fun i j k l => -F i j k l := by simp only [S4, sum_neg_distrib]
lemma S4_congr {n} {F G : T4} (h : ∀ i < n 0, ∀ j < n 1, ∀ k < n 2, ∀ l < n 3, F i j k l = G i j k l) : S4 n F = S4 n G := by
  unfold S4; congr! 4 with i hi j hj k hk l hl
  --> i : ℕ;  hi : i ∈ range (n 0);  j : ℕ;  hj : j ∈ range (n 1);  k : ℕ;  hk : k ∈ range (n 2);  l : ℕ
  --> hl : l ∈ range (n 3)  ⊢ F i j k l = G i j k l
  exact h i (mem_range.1 hi) j (mem_range.1 hj) k (mem_range.1 hk) l (mem_range.1 hl)
def ES (n : ℕ → ℕ) (a : ℕ → ℕ → ℝ) (C : T4) (w : W) : ℝ := S4 n fun i j k l => C i j k l * ex ![a 0 i, a 1 j, a 2 k, a 3 l] w
lemma ES_pd (d n a C) : PD d (ES n a C) (ES n a fun i j k l => ![a 0 i, a 1 j, a 2 k, a 3 l] d * C i j k l) := by
  unfold ES S4
  --> ⊢ PD d (fun w => ∑ i ∈ range (n 0), ∑ j ∈ range (n 1), ∑ k ∈ range (n 2), ∑ l ∈ range (n 3), (fun i j k l => C i j k l * ex ![a 0 i, a 1 j, a 2 k, a 3 l] w) i j k l) fun w => ∑ i ∈ range (n 0), ∑ j ∈ range (n 1), ∑ k ∈ range (n 2), ∑ l ∈ range (n 3), (fun i j k l => (fun i j k l => …) i j k l * ex ![a 0 i, a 1 j, a 2 k, a 3 l] w) i j k l
  iterate 4 refine PD.sum fun _ _ => ?_
  --> x✝⁷ : ℕ;  x✝⁶ : x✝⁷ ∈ range (n 0);  x✝⁵ : ℕ;  x✝⁴ : x✝⁵ ∈ range (n 1);  x✝³ : ℕ
  --> x✝² : x✝³ ∈ range (n 2);  x✝¹ : ℕ;  x✝ : x✝¹ ∈ range (n 3)
  --> ⊢ PD d (fun w => … x✝⁷ x✝⁵ x✝³ x✝¹) fun w => … x✝⁷ x✝⁵ x✝³ x✝¹
  exact ((PD.ex d _).smul _).congr fun _ => by ring
lemma ES_bd (n) {a : ℕ → ℕ → ℝ} (C) (h : ∀ d i, 0 ≤ a d i) : Bd fun ω => ES n a C ω.2 := by
  unfold ES S4
  --> ⊢ Bd fun ω => ∑ i ∈ range (n 0), ∑ j ∈ range (n 1), ∑ k ∈ range (n 2), ∑ l ∈ range (n 3), (fun i j k l => C i j k l * ex ![a 0 i, a 1 j, a 2 k, a 3 l] ω.2) i j k l
  iterate 4 refine Bd.sum fun _ _ => ?_
  --> x✝⁷ : ℕ;  x✝⁶ : x✝⁷ ∈ range (n 0);  x✝⁵ : ℕ;  x✝⁴ : x✝⁵ ∈ range (n 1);  x✝³ : ℕ
  --> x✝² : x✝³ ∈ range (n 2);  x✝¹ : ℕ;  x✝ : x✝¹ ∈ range (n 3)
  --> ⊢ Bd fun ω => (fun i j k l => C i j k l * ex ![a 0 i, a 1 j, a 2 k, a 3 l] ω.2) x✝⁷ x✝⁵ x✝³ x✝¹
  exact (Bd.const _).mul (Bd.ex fun d => by fin_cases d <;> exact h _ _)
lemma ES_int (n) {a : ℕ → ℕ → ℝ} (C) (h : ∀ (d : Fin 4) i, 0 < jac d + a d i) : Integrable (fun w => ex jac w * ES n a C w) ν := by
  simp only [ES, S4_mul, mul_left_comm (ex jac _), ← ex_add]; unfold S4
  --> ⊢ Integrable (fun w => ∑ i ∈ range (n 0), ∑ j ∈ range (n 1), ∑ k ∈ range (n 2), ∑ l ∈ range (n 3), (fun i j k l => C i j k l * ex (jac + ![a 0 i, a 1 j, a 2 k, a 3 l]) w) i j k l) ν
  iterate 4 refine integrable_finsetSum _ fun _ _ => ?_
  --> x✝⁷ : ℕ;  x✝⁶ : x✝⁷ ∈ range (n 0);  x✝⁵ : ℕ;  x✝⁴ : x✝⁵ ∈ range (n 1);  x✝³ : ℕ
  --> x✝² : x✝³ ∈ range (n 2);  x✝¹ : ℕ;  x✝ : x✝¹ ∈ range (n 3)
  --> ⊢ Integrable (fun w => … x✝⁷ x✝⁵ x✝³ x✝¹) ν
  exact (ex_integrable fun d => by fin_cases d; exacts [h 0 _, h 1 _, h 2 _, h 3 _]).const_mul _

def ins (d : ℕ) (C : T4) : T4 := fun t x y z => if d = 0 then C t x y z else if d = 1 then C x t y z else if d = 2 then C x y t z else C x y z t
def oth (d t : ℕ) : ℕ := if t < d then t else t + 1
lemma S4_split (d : Fin 4) (n F) : S4 n F =
    ∑ x ∈ range (n (oth d 0)), ∑ y ∈ range (n (oth d 1)), ∑ z ∈ range (n (oth d 2)), ∑ t ∈ range (n d), ins d F t x y z := by
  fin_cases d
  --> ⊢ S4 n F = ∑ x ∈ range (n (oth (↑((fun i => i) ⟨0, ⋯⟩)) 0)), ∑ y ∈ range (n (oth (↑((fun i => i) ⟨0, ⋯⟩)) 1)), ∑ z ∈ range (n (oth (↑((fun i => i) ⟨0, ⋯⟩)) 2)), ∑ t ∈ range (n ↑((fun i => i) ⟨0, ⋯⟩)), ins (↑((fun i => i) ⟨0, ⋯⟩)) F t x y z
  · exact sum_comm.trans (sum_congr rfl fun _ _ => sum_comm.trans (sum_congr rfl fun _ _ => sum_comm))
  --> ⊢ S4 n F = ∑ x ∈ range (n (oth (↑((fun i => i) ⟨1, ⋯⟩)) 0)), ∑ y ∈ range (n (oth (↑((fun i => i) ⟨1, ⋯⟩)) 1)), ∑ z ∈ range (n (oth (↑((fun i => i) ⟨1, ⋯⟩)) 2)), ∑ t ∈ range (n ↑((fun i => i) ⟨1, ⋯⟩)), ins (↑((fun i => i) ⟨1, ⋯⟩)) F t x y z
  · exact sum_congr rfl fun _ _ => sum_comm.trans (sum_congr rfl fun _ _ => sum_comm)
  --> ⊢ S4 n F = ∑ x ∈ range (n (oth (↑((fun i => i) ⟨2, ⋯⟩)) 0)), ∑ y ∈ range (n (oth (↑((fun i => i) ⟨2, ⋯⟩)) 1)), ∑ z ∈ range (n (oth (↑((fun i => i) ⟨2, ⋯⟩)) 2)), ∑ t ∈ range (n ↑((fun i => i) ⟨2, ⋯⟩)), ins (↑((fun i => i) ⟨2, ⋯⟩)) F t x y z
  · exact sum_congr rfl fun _ _ => sum_congr rfl fun _ _ => sum_comm
  --> ⊢ S4 n F = ∑ x ∈ range (n (oth (↑((fun i => i) ⟨3, ⋯⟩)) 0)), ∑ y ∈ range (n (oth (↑((fun i => i) ⟨3, ⋯⟩)) 1)), ∑ z ∈ range (n (oth (↑((fun i => i) ⟨3, ⋯⟩)) 2)), ∑ t ∈ range (n ↑((fun i => i) ⟨3, ⋯⟩)), ins (↑((fun i => i) ⟨3, ⋯⟩)) F t x y z
  · rfl
lemma ES_face {d : Fin 4} {w : W} (hw : w d = 0) {n n' a a' C C'} {s s' : ℝ} (same : ∀ e : ℕ, e ≠ d → n' e = n e ∧ a' e = a e)
    (h : ∀ x < n (oth d 0), ∀ y < n (oth d 1), ∀ z < n (oth d 2),
      s * ∑ t ∈ range (n d), ins d C t x y z = s' * ∑ t ∈ range (n' d), ins d C' t x y z) : s * ES n a C w = s' * ES n' a' C' w := by
  have o : ∀ t, n' (oth d t) = n (oth d t) := fun t => (same _ (by unfold oth; split_ifs <;> omega)).1
  have e : ∀ b : ℕ → ℕ → ℝ, (∀ e : ℕ, e ≠ d → b e = a e) → ∀ (C : T4) t x y z, ins d (fun i j k l => C i j k l * ex ![b 0 i, b 1 j, b 2 k, b 3 l] w) t x y z =
      ins d C t x y z * ins d (fun i j k l => ex ![a 0 i, a 1 j, a 2 k, a 3 l] w) 0 x y z := fun b hb C t x y z => by
    --> h : ∀ x < n (oth (↑d) 0), ∀ y < n (oth (↑d) 1), ∀ z < n (oth (↑d) 2), s * ∑ t ∈ range (n ↑d), ins (↑d) C✝ t x y z = …
    --> b : ℕ → ℕ → ℝ;  hb : ∀ (e : ℕ), e ≠ ↑d → b e = a e;  t x y z : ℕ
    --> ⊢ ins (↑d) (fun i j k l => C i j k l * ex ![b 0 i, b 1 j, b 2 k, b 3 l] w) t x y z = ins (↑d) C t x y z * ins (↑d) (fun i j k l => ex ![a 0 i, a 1 j, a 2 k, a 3 l] w) 0 x y z
    clear * - hb hw
    fin_cases d <;> simp at hw hb <;> simp [ins, ex, Fin.sum_univ_four, hw, hb]
  simp only [ES, S4_split d, o, e a fun _ _ => rfl, e a' fun e he => (same e he).2, ← sum_mul]
  rw [mul_sum, mul_sum]; refine sum_congr rfl fun x hx => ?_
  --> x : ℕ;  hx : x ∈ range (n (oth (↑d) 0))
  --> ⊢ s * ∑ x_1 ∈ range (n (oth (↑d) 1)), ∑ x_2 ∈ range (n (oth (↑d) 2)), (∑ i ∈ range (n ↑d), ins (↑d) C i x x_1 x_2) * ins (↑d) (fun i j k l => ex ![a 0 i, a 1 j, a 2 k, a 3 l] w) 0 x x_1 x_2 = s' * ∑ x_1 ∈ range (n (oth (↑d) 1)), ∑ x_2 ∈ range (n (oth (↑d) 2)), (∑ i ∈ range (n' ↑d), ins (↑d) C' i x x_1 x_2) * ins (↑d) (fun i j k l => ex ![a 0 i, a 1 j, a 2 k, a 3 l] w) 0 x x_1 x_2
  rw [mul_sum, mul_sum]; refine sum_congr rfl fun y hy => ?_
  --> y : ℕ;  hy : y ∈ range (n (oth (↑d) 1))
  --> ⊢ s * ∑ x_1 ∈ range (n (oth (↑d) 2)), (∑ i ∈ range (n ↑d), ins (↑d) C i x y x_1) * ins (↑d) … 0 x y x_1 = s' * ∑ x_1 ∈ range (n (oth (↑d) 2)), (∑ i ∈ range (n' ↑d), ins (↑d) C' i x y x_1) * ins (↑d) … 0 x y x_1
  rw [mul_sum, mul_sum]; refine sum_congr rfl fun z hz => ?_
  --> z : ℕ;  hz : z ∈ range (n (oth (↑d) 2))
  --> ⊢ s * ((∑ i ∈ range (n ↑d), ins (↑d) C i x y z) * ins (↑d) … 0 x y z) = s' * ((∑ i ∈ range (n' ↑d), ins (↑d) C' i x y z) * ins (↑d) … 0 x y z)
  rw [← mul_assoc, h x (mem_range.1 hx) y (mem_range.1 hy) z (mem_range.1 hz), mul_assoc]

def top (n h : ℕ) (x : ℕ → ℝ) : ℕ :=
  let guess := min n h
  if (∑ t ∈ range (n - guess), if x (guess + t) = 0 then 0 else 1) = 0 then guess else n
def tri (n h : ℕ) (L : ℕ → ℕ → ℝ) (x : ℕ → ℝ) (k : ℕ) : ℝ := ∑ t ∈ range (top n h x - k), L k (k + t) * x (k + t)
def mat (n : ℕ) (L : ℕ → ℕ → ℝ) (x : ℕ → ℝ) (k : ℕ) : ℝ := ∑ i ∈ range n, (if k ≤ i then L k i else 0) * x i
lemma tri_eq (n h L x k) : tri n h L x k = mat n L x k := by
  have : top n h x ≤ n ∧ ∀ i < n, top n h x ≤ i → x i = 0 := by
    unfold top; extract_lets g; split_ifs with c
    --> g : ℕ;  c : (∑ t ∈ range (n - g), if x (g + t) = 0 then 0 else 1) = 0
    --> ⊢ g ≤ n ∧ ∀ i < n, g ≤ i → x i = 0
    · refine ⟨min_le_left _ _, fun i a b => ?_⟩
      --> i : ℕ;  a : i < n;  b : g ≤ i
      simpa [Nat.add_sub_cancel' b] using sum_eq_zero_iff.1 c (i - g) (mem_range.2 (by omega))
    --> g : ℕ;  c : ¬(∑ t ∈ range (n - g), if x (g + t) = 0 then 0 else 1) = 0
    --> ⊢ n ≤ n ∧ ∀ i < n, n ≤ i → x i = 0
    · exact ⟨le_rfl, fun i a b => by omega⟩
  rw [tri, ← sum_Ico_eq_sum_range fun i => L k i * x i]
  --> ⊢ ∑ k_1 ∈ Ico k (top n h x), L k k_1 * x k_1 = mat n L x k
  simp only [mat, ite_mul, zero_mul, ← sum_filter]
  --> ⊢ ∑ k_1 ∈ Ico k (top n h x), L k k_1 * x k_1 = ∑ k_1 ∈ range n with k ≤ k_1, L k k_1 * x k_1
  refine sum_subset (fun i hi => by simp at hi ⊢; omega) fun i a b => ?_
  --> i : ℕ;  a : i ∈ {a ∈ range n | k ≤ a};  b : i ∉ Ico k (top n h x)  ⊢ L k i * x i = 0
  simp at a b; /-> a : i < n ∧ k ≤ i;  b : k ≤ i → top n h x ≤ i -/ rw [this.2 i a.1 (b a.2), mul_zero]
lemma sum_mat (s : Finset ℕ) (n L k) (F : ℕ → ℕ → ℝ) : ∑ t ∈ s, mat n L (F t) k = mat n L (fun i => ∑ t ∈ s, F t i) k := by
  simp only [mat, mul_sum]; /-> ⊢ ∑ t ∈ s, ∑ i ∈ range n, (if k ≤ i then L k i else 0) * F t i = ∑ x ∈ range n, ∑ i ∈ s, (if k ≤ x then L k x else 0) * F i x -/ exact sum_comm
lemma mat_congr {n L k x y} {s s' : ℝ} (h : ∀ i < n, s * x i = s' * y i) : s * mat n L x k = s' * mat n L y k := by
  simp only [mat, mul_sum]; /-> ⊢ ∑ i ∈ range n, s * ((if k ≤ i then L k i else 0) * x i) = ∑ i ∈ range n, s' * ((if k ≤ i then L k i else 0) * y i) -/ exact sum_congr rfl fun i hi => by rw [mul_left_comm, h i (mem_range.1 hi), mul_left_comm]
def m3 (n : ℕ → ℕ) (L : ℕ → ℕ → ℕ → ℝ) (C : T4) : T4 := fun i j k l => mat (n 3) (L 3) (fun t => C i j k t) l
def m2 (n : ℕ → ℕ) (L : ℕ → ℕ → ℕ → ℝ) (C : T4) : T4 := fun i j k l => mat (n 2) (L 2) (fun t => m3 n L C i j t l) k
def m1 (n : ℕ → ℕ) (L : ℕ → ℕ → ℕ → ℝ) (C : T4) : T4 := fun i j k l => mat (n 1) (L 1) (fun t => m2 n L C i t k l) j
def m0 (n : ℕ → ℕ) (L : ℕ → ℕ → ℕ → ℝ) (C : T4) : T4 := fun i j k l => mat (n 0) (L 0) (fun t => m1 n L C t j k l) i

def p1 (n n' : ℕ) (K : ℕ → ℕ → ℝ) (F : ℕ → ℕ → ℝ) : ℝ := ∑ i ∈ range n, ∑ p ∈ range n', K i p * F i p
def cm (x y : ℕ → ℝ) (s : ℝ) (i p : ℕ) : ℝ := 1 / (x i + y p + s)
def cau (x y : ℕ → ℝ) (s : ℝ) (k i : ℕ) : ℝ := √(x k + y k + s) / (x i + y k + s) * ∏ t ∈ range k, (x i - x t) / (x i + y t + s)
lemma p1_sum (n n' K) (s : Finset ℕ) (F : ℕ → ℕ → ℕ → ℝ) : p1 n n' K (fun i p => ∑ t ∈ s, F i p t) = ∑ t ∈ s, p1 n n' K fun i p => F i p t := by
  simp only [p1, mul_sum]; /-> ⊢ ∑ x ∈ range n, ∑ x_1 ∈ range n', ∑ i ∈ s, K x x_1 * F x x_1 i = ∑ t ∈ s, ∑ x ∈ range n, ∑ x_1 ∈ range n', K x x_1 * F x x_1 t -/ exact (sum_congr rfl fun _ _ => sum_comm).trans sum_comm
/-- The triangular factorisation of a Cauchy matrix. -/
lemma p1_cau {x y : ℕ → ℝ} {s : ℝ} (h : ∀ i p, 0 < x i + y p + s) (n n') (u v : ℕ → ℝ) :
    p1 n n' (cm x y s) (fun i p => u i * v p) = ∑ k ∈ range (min n n'), mat n (cau x y s) u k * mat n' (cau y x s) v k := by
  have z : ∀ (x y : ℕ → ℝ) i k, i < k → ∏ t ∈ range k, (x i - x t) / (x i + y t + s) = 0 := fun x y i k l => prod_eq_zero (mem_range.2 l) (by simp)
  have t : ∀ x y k i, (if k ≤ i then cau x y s k i else 0) = cau x y s k i := fun x y k i => by
    --> h : ∀ (i p : ℕ), 0 < x✝ i + y✝ p + s;  k i : ℕ
    --> ⊢ (if k ≤ i then cau x y s k i else 0) = cau x y s k i
    split_ifs with c; rfl; /-> c : ¬k ≤ i  ⊢ 0 = cau x y s k i -/ rw [cau, z _ _ _ _ (not_le.1 c), mul_zero]
  have e : ∀ i p N, cm x y s i p = ∑ k ∈ range N, cau x y s k i * cau y x s k p +
      (∏ t ∈ range N, (x i - x t) / (x i + y t + s)) * (∏ t ∈ range N, (y p - y t) / (y p + x t + s)) / (x i + y p + s) := fun i p N => by
    --> i p N : ℕ
    --> ⊢ cm x y s i p = ∑ k ∈ range N, cau x y s k i * cau y x s k p + ((∏ t ∈ range N, (x i - x t) / (x i + y t + s)) * ∏ t ∈ range N, (y p - y t) / (y p + x t + s)) / (x i + y p + s)
    induction N with
    --> ⊢ cm x y s i p = ∑ k ∈ range 0, cau x y s k i * cau y x s k p + ((∏ t ∈ range 0, (x i - x t) / (x i + y t + s)) * ∏ t ∈ range 0, (y p - y t) / (y p + x t + s)) / (x i + y p + s)
    | zero => simp [cm]
    | succ N ih =>
      --> ih : cm x y s i p = ∑ k ∈ range N, cau x y s k i * cau y x s k p + ((∏ t ∈ range N, (x i - x t) / (x i + y t + s)) * ∏ t ∈ range N, (y p - y t) / (y p + x t + s)) / (x i + y p + s)
      --> ⊢ cm x y s i p = ∑ k ∈ range (N + 1), cau x y s k i * cau y x s k p + ((∏ t ∈ range (N + 1), (x i - x t) / (x i + y t + s)) * ∏ t ∈ range (N + 1), (y p - y t) / (y p + x t + s)) / (x i + y p + s)
      rw [ih, sum_range_succ, prod_range_succ, prod_range_succ, add_assoc (∑ _ ∈ _, _)]; congr 1
      --> ⊢ ((∏ t ∈ range N, (x i - x t) / (x i + y t + s)) * ∏ t ∈ range N, (y p - y t) / (y p + x t + s)) / (x i + y p + s) = cau x y s N i * cau y x s N p + (∏ x_1 ∈ range N, (x i - x x_1) / (x i + y x_1 + s)) * ((x i - x N) / (x i + y N + s)) * ((∏ x_1 ∈ range N, (y p - y x_1) / (y p + x x_1 + s)) * ((y p - y N) / (y p + x N + s))) / (x i + y p + s)
      simp only [cau, add_comm (y N) (x N), add_comm (y p) (x N)]
      --> ⊢ … = (√(x N + y N + s) / (x i + y N + s) * ∏ t ∈ range N, (x i - x t) / (x i + y t + s)) * (√(x N + y N + s) / (x N + y p + s) * ∏ t ∈ range N, (y p - y t) / (y p + x t + s)) + (∏ t ∈ range N, (x i - x t) / (x i + y t + s)) * ((x i - x N) / (x i + y N + s)) * ((∏ t ∈ range N, (y p - y t) / (y p + x t + s)) * ((y p - y N) / (x N + y p + s))) / (x i + y p + s)
      generalize ∏ t ∈ range N, (x i - x t) / (x i + y t + s) = A
      --> A : ℝ
      --> ⊢ (A * …) / (x i + y p + s) = √(x N + y N + s) / (x i + y N + s) * A * … + A * ((x i - x N) / (x i + y N + s)) * … / (x i + y p + s)
      generalize ∏ t ∈ range N, (y p - y t) / (y p + x t + s) = B
      --> B : ℝ
      --> ⊢ A * B / (x i + y p + s) = … * (√(x N + y N + s) / (x N + y p + s) * B) + A * ((x i - x N) / (x i + y N + s)) * (B * ((y p - y N) / (x N + y p + s))) / (x i + y p + s)
      have := h i p; have := h i N; have := h N p
      --> this✝¹ : 0 < x i + y p + s;  this✝ : 0 < x i + y N + s;  this : 0 < x N + y p + s
      field_simp; rw [sq_sqrt (h N N).le]; /-> ⊢ A * B * (x i + y N + s) * (x N + y p + s) = A * B * ((x i + y p + s) * (x N + y N + s) + (x i - x N) * (y p - y N)) -/ ring
  simp only [mat, t, sum_mul_sum]
  --> ⊢ … = ∑ x_1 ∈ range (min n n'), ∑ i ∈ range n, ∑ j ∈ range n', cau x y s x_1 i * u i * (cau y x s x_1 j * v j)
  rw [sum_comm]; refine sum_congr rfl fun i hi => ?_
  --> i : ℕ;  hi : i ∈ range n
  --> ⊢ ∑ p ∈ range n', cm x y s i p * (fun i p => u i * v p) i p = ∑ x_1 ∈ range (min n n'), …
  rw [sum_comm]; refine sum_congr rfl fun p hp => ?_
  --> p : ℕ;  hp : p ∈ range n'
  --> ⊢ … = ∑ x_1 ∈ range (min n n'), cau x y s x_1 i * u i * (cau y x s x_1 p * v p)
  rw [e i p (min n n')]; rw [mem_range] at hi hp
  --> hi : i < n;  hp : p < n'
  --> ⊢ (∑ k ∈ range (min n n'), cau x y s k i * cau y x s k p + ((∏ t ∈ range (min n n'), (x i - x t) / (x i + y t + s)) * ∏ t ∈ range (min n n'), (y p - y t) / (y p + x t + s)) / (x i + y p + s)) * (fun i p => u i * v p) i p = …
  rcases (by omega : i < min n n' ∨ p < min n n') with l | l <;> simp only [z _ _ _ _ l, zero_mul, mul_zero, zero_div, add_zero, sum_mul] <;>
    exact sum_congr rfl fun _ _ => by ring
lemma ES_HI (n n') {a a' : ℕ → ℕ → ℝ} (C C') (s : W) (h : ∀ (d : Fin 4) i p, 0 < a d i + a' d p + s d) :
    HI (fun w => ex s w * (ES n a C w * ES n' a' C' w)) (p1 (n 0) (n' 0) (cm (a 0) (a' 0) (s 0)) fun i i' => p1 (n 1) (n' 1) (cm (a 1) (a' 1) (s 1)) fun j j' =>
      p1 (n 2) (n' 2) (cm (a 2) (a' 2) (s 2)) fun k k' => p1 (n 3) (n' 3) (cm (a 3) (a' 3) (s 3)) fun l l' => C i j k l * C' i' j' k' l') := by
  have pair : ∀ {n n' K F} {z : ℝ} {A B : ℕ → W → ℝ}, (∀ i p, HI (fun w => ex s w * (A i w * B p w)) (z * K i p * F i p)) →
      HI (fun w => ex s w * ((∑ i ∈ range n, A i w) * ∑ p ∈ range n', B p w)) (z * p1 n n' K F) := fun {n n' K F z A B} h =>
    (HI.sum (s := range n) fun i _ => HI.sum (s := range n') fun p _ => h i p).congr (fun w => by rw [sum_mul_sum]; simp only [mul_sum]) (by simp only [p1, mul_sum, mul_assoc])
  rw [← one_mul (p1 _ _ _ _)]; unfold ES S4
  --> ⊢ HI (fun w => ex s w * ((∑ i ∈ range (n 0), ∑ j ∈ range (n 1), ∑ k ∈ range (n 2), ∑ l ∈ range (n 3), (fun i j k l => C i j k l * ex ![a 0 i, a 1 j, a 2 k, a 3 l] w) i j k l) * ∑ i ∈ range (n' 0), ∑ j ∈ range (n' 1), ∑ k ∈ range (n' 2), ∑ l ∈ range (n' 3), (fun i j k l => C' i j k l * ex ![a' 0 i, a' 1 j, a' 2 k, a' 3 l] w) i j k l)) (1 * p1 (n 0) (n' 0) (cm (a 0) (a' 0) (s 0)) …)
  refine pair fun i i' => pair fun j j' => pair fun k k' => pair fun l l' => ?_
  --> i i' j j' k k' l l' : ℕ
  --> ⊢ HI (fun w => ex s w * (… * … i' j' k' l')) (1 * cm (a 0) (a' 0) (s 0) i i' * cm (a 1) (a' 1) (s 1) j j' * cm (a 2) (a' 2) (s 2) k k' * cm (a 3) (a' 3) (s 3) l l' * (C i j k l * C' i' j' k' l'))
  have p : ∀ d, 0 < (![a 0 i, a 1 j, a 2 k, a 3 l] + ![a' 0 i', a' 1 j', a' 2 k', a' 3 l'] + s) d := fun d => by
    --> d : Fin (Nat.succ 0).succ.succ.succ
    --> ⊢ 0 < (![a 0 i, a 1 j, a 2 k, a 3 l] + ![a' 0 i', a' 1 j', a' 2 k', a' 3 l'] + s) d
    fin_cases d; /-> ⊢ 0 < (![a 0 i, a 1 j, a 2 k, a 3 l] + ![a' 0 i', a' 1 j', a' 2 k', a' 3 l'] + s) ((fun i => i) ⟨0, ⋯⟩) -/ exacts [h 0 _ _, h 1 _ _, h 2 _ _, h 3 _ _]
  refine (HI.smul ⟨ex_integrable p, ex_integral p⟩ (C i j k l * C' i' j' k' l')).congr (fun w => by simp only [ex_add]; ring) ?_
  --> ⊢ C i j k l * C' i' j' k' l' * ∏ d, 1 / (![a 0 i, a 1 j, a 2 k, a 3 l] + ![a' 0 i', a' 1 j', a' 2 k', a' 3 l'] + s) d = … * (C i j k l * C' i' j' k' l')
  simp only [Fin.prod_univ_four, Pi.add_apply, Matrix.cons_val, cm]; /-> ⊢ C i j k l * C' i' j' k' l' * (1 / (a 0 i + a' 0 i' + s 0) * (1 / (a 1 j + a' 1 j' + s 1)) * (1 / (a 2 k + a' 2 k' + s 2)) * (1 / (a 3 l + a' 3 l' + s 3))) = 1 * (1 / (a 0 i + a' 0 i' + s 0)) * (1 / (a 1 j + a' 1 j' + s 1)) * (1 / (a 2 k + a' 2 k' + s 2)) * (1 / (a 3 l + a' 3 l' + s 3)) * (C i j k l * C' i' j' k' l') -/ ring
lemma p1_half (n n') {K : ℕ → ℕ → ℝ} {F F' : ℕ → ℕ → ℝ} (h : ∀ i p, K i p * F i p = K p i * F' p i) : p1 n n' K F =
    ∑ i ∈ range n, ∑ p ∈ range (min (i + 1) n'), (if p = i then 1 / 2 else 1) * (K i p * F i p) +
    ∑ i ∈ range n', ∑ p ∈ range (min (i + 1) n), (if p = i then 1 / 2 else 1) * (K i p * F' i p) := by
  have e : ∀ i n, range (min (i + 1) n) = (range n).filter (· ≤ i) := fun i n => by ext; simp; /-> i : ℕ  ⊢ a✝ ≤ i ∧ a✝ < n ↔ a✝ < n ∧ a✝ ≤ i -/ omega
  simp only [e, sum_filter]
  --> ⊢ p1 n n' K F = (∑ x ∈ range n, ∑ a ∈ range n', if a ≤ x then (if a = x then 1 / 2 else 1) * (K x a * F x a) else 0) + ∑ x ∈ range n', ∑ a ∈ range n, if a ≤ x then (if a = x then 1 / 2 else 1) * (K x a * F' x a) else 0
  rw [sum_comm (s := range n'), ← sum_add_distrib]; refine sum_congr rfl fun i _ => ?_
  --> i : ℕ;  x✝ : i ∈ range n
  --> ⊢ ∑ p ∈ range n', K i p * F i p = (∑ a ∈ range n', if a ≤ i then (if a = i then 1 / 2 else 1) * (K i a * F i a) else 0) + ∑ x ∈ range n', if i ≤ x then (if i = x then 1 / 2 else 1) * (K x i * F' x i) else 0
  rw [← sum_add_distrib]; refine sum_congr rfl fun p _ => ?_
  --> p : ℕ;  x✝ : p ∈ range n'
  --> ⊢ K i p * F i p = (if p ≤ i then (if p = i then 1 / 2 else 1) * (K i p * F i p) else 0) + if i ≤ p then (if i = p then 1 / 2 else 1) * (K p i * F' p i) else 0
  rw [← h i p]; /-> ⊢ K i p * F i p = … + if i ≤ p then (if i = p then 1 / 2 else 1) * (K i p * F i p) else 0 -/ split_ifs <;> first | omega | ring

/-- A polynomial that nearly solves the differential equation of `1 / √(A² + B² x ^ (p + 1))`, and starts above it, stays above it. -/
lemma root_bound (N p : ℕ) (q : ℕ → ℝ) {A B : ℝ} (hA : 0 < A) (d : ℕ → ℕ → ℝ) (o : ℕ → ℕ → ℕ)
    (hd : ∀ e v, d e v = q e * if v = 0 then e * A ^ 2 else (e + (p + 1) / 2) * B ^ 2) (ho : ∀ e v, o e v = if v = 0 then e - 1 else e + p)
    (N0 : 0 < N) (start : 1 < q 0 * A)
    (h : ∑ e ∈ range N, ∑ t ∈ range N, ∑ v ∈ range 2, ∑ w ∈ range 2, d e v * d t w / (o e v + o t w + 1 : ℕ) ≤ ((q 0 * A - 1) * A) ^ 2)
    {x : ℝ} (x0 : 0 ≤ x) (x1 : x ≤ 1) : 1 ≤ (∑ e ∈ range N, q e * x ^ e) * √(A ^ 2 + B ^ 2 * x ^ (p + 1)) := by
  obtain ⟨D, hD⟩ : ∃ D : ℝ → ℝ, D = fun x => ∑ e ∈ range N, ∑ v ∈ range 2, d e v * x ^ o e v := ⟨_, rfl⟩
  obtain ⟨I, hI⟩ : ∃ I : ℝ → ℝ, I = fun x => ∑ e ∈ range N, ∑ t ∈ range N, ∑ v ∈ range 2, ∑ w ∈ range 2,
    d e v * d t w / (o e v + o t w + 1 : ℕ) * x ^ (o e v + o t w + 1) := ⟨_, rfl⟩
  have dI : ∀ x, HasDerivAt I (D x ^ 2) x := fun x => by
    --> x0 : 0 ≤ x✝;  x1 : x✝ ≤ 1  ⊢ HasDerivAt I (D x ^ 2) x
    simp only [hD, hI, pow_two, sum_mul_sum]
    --> ⊢ HasDerivAt (fun x => ∑ e ∈ range N, ∑ t ∈ range N, ∑ v ∈ range 2, ∑ w ∈ range 2, d e v * d t w / ↑(o e v + o t w + 1) * x ^ (o e v + o t w + 1)) (∑ x_1 ∈ range N, ∑ x_2 ∈ range N, ∑ i ∈ range 2, ∑ j ∈ range 2, d x_1 i * x ^ o x_1 i * (d x_2 j * x ^ o x_2 j)) x
    iterate 4 refine HasDerivAt.fun_sum fun _ _ => ?_
    --> x0 : 0 ≤ x✝⁸;  x1 : x✝⁸ ≤ 1;  x✝⁶ : x✝⁷ ∈ range N;  x✝⁴ : x✝⁵ ∈ range N;  x✝² : x✝³ ∈ range 2
    --> x✝ : x✝¹ ∈ range 2
    --> ⊢ HasDerivAt (fun x => d x✝⁷ x✝³ * d x✝⁵ x✝¹ / ↑(o x✝⁷ x✝³ + o x✝⁵ x✝¹ + 1) * x ^ (o x✝⁷ x✝³ + o x✝⁵ x✝¹ + 1)) (d x✝⁷ x✝³ * x ^ o x✝⁷ x✝³ * (d x✝⁵ x✝¹ * x ^ o x✝⁵ x✝¹)) x
    exact ((hasDerivAt_pow _ x).const_mul _).congr_deriv (by rw [Nat.add_sub_cancel, pow_add]; /-> ⊢ … * (↑(o x✝⁷ x✝³ + o x✝⁵ x✝¹ + 1) * (x ^ o x✝⁷ x✝³ * x ^ o x✝⁵ x✝¹)) = d x✝⁷ x✝³ * x ^ o x✝⁷ x✝³ * (d x✝⁵ x✝¹ * x ^ o x✝⁵ x✝¹) -/ field_simp)
  obtain ⟨σ, hσ⟩ : ∃ σ, σ = q 0 * A - 1 := ⟨_, rfl⟩
  have σ0 : 0 < σ := by linarith
  have I1 : I x ≤ (σ * A) ^ 2 := (monotone_of_hasDerivAt_nonneg dI (fun _ => sq_nonneg _) x1).trans (by simpa only [hI, one_pow, mul_one, hσ] using h)
  let f (x : ℝ) := (∑ e ∈ range N, q e * x ^ e) * √(A ^ 2 + B ^ 2 * x ^ (p + 1)) + (I x / (σ * A ^ 2) + σ * x) / 2
  have df : ∀ x, 0 ≤ x → HasDerivAt f (D x / √(A ^ 2 + B ^ 2 * x ^ (p + 1)) + (D x ^ 2 / (σ * A ^ 2) + σ * 1) / 2) x := fun x x0 => by
    --> x0✝ : 0 ≤ x✝;  x1 : x✝ ≤ 1;  I1 : I x✝ ≤ (σ * A) ^ 2
    --> ⊢ HasDerivAt f (D x / √(A ^ 2 + B ^ 2 * x ^ (p + 1)) + (D x ^ 2 / (σ * A ^ 2) + σ * 1) / 2) x
    have r : 0 < A ^ 2 + B ^ 2 * x ^ (p + 1) := by positivity
    refine (((HasDerivAt.fun_sum fun e _ => (hasDerivAt_pow e x).const_mul (q e)).fun_mul
      ((((hasDerivAt_pow (p + 1) x).const_mul (B ^ 2)).const_add (A ^ 2)).sqrt r.ne')).congr_deriv ?_).fun_add
      ((((dI x).div_const _).fun_add ((hasDerivAt_id' x).const_mul σ)).div_const 2)
    --> ⊢ (∑ i ∈ range N, q i * (↑i * x ^ (i - 1))) * √(A ^ 2 + B ^ 2 * x ^ (p + 1)) + (∑ i ∈ range N, q i * x ^ i) * (B ^ 2 * (↑(p + 1) * x ^ (p + 1 - 1)) / (2 * √(A ^ 2 + B ^ 2 * x ^ (p + 1)))) = …
    simp only [hD, sum_mul, sum_div (range N), ← sum_add_distrib]
    --> ⊢ ∑ x_1 ∈ range N, (q x_1 * (↑x_1 * x ^ (x_1 - 1)) * √(A ^ 2 + B ^ 2 * x ^ (p + 1)) + q x_1 * x ^ x_1 * …) = ∑ i ∈ range N, (∑ v ∈ range 2, d i v * x ^ o i v) / √(A ^ 2 + B ^ 2 * x ^ (p + 1))
    refine sum_congr rfl fun e _ => ?_
    --> x0✝ : 0 ≤ x✝¹;  x1 : x✝¹ ≤ 1;  I1 : I x✝¹ ≤ (σ * A) ^ 2;  e : ℕ;  x✝ : e ∈ range N
    --> ⊢ q e * (↑e * x ^ (e - 1)) * √(A ^ 2 + B ^ 2 * x ^ (p + 1)) + q e * x ^ e * … = (∑ v ∈ range 2, d e v * x ^ o e v) / √(A ^ 2 + B ^ 2 * x ^ (p + 1))
    have := sqrt_pos.2 r
    --> this : 0 < √(A ^ 2 + B ^ 2 * x ^ (p + 1))
    simp only [sum_range_succ, range_zero, sum_empty, hd, ho, if_true, one_ne_zero, if_false]
    --> ⊢ … = (0 + q e * (↑e * A ^ 2) * x ^ (e - 1) + q e * ((↑e + (↑p + 1) / 2) * B ^ 2) * x ^ (e + p)) / √(A ^ 2 + B ^ 2 * x ^ (p + 1))
    field_simp; rw [sq_sqrt r.le]
    --> ⊢ q e * (↑e * x ^ (e - 1) * (A ^ 2 + B ^ 2 * x ^ (p + 1)) * 2 + B ^ 2 * x ^ e * ↑(p + 1) * x ^ (p + 1 - 1)) = 2 * (0 + q e * ↑e * x ^ (e - 1) * A ^ 2) + q e * B ^ 2 * (↑e * 2 + (↑p + 1)) * x ^ (e + p)
    cases e <;> simp only [Nat.add_sub_cancel] <;> push_cast <;> ring
  have mono : MonotoneOn f (Set.Ici 0) := monotoneOn_of_hasDerivWithinAt_nonneg (convex_Ici 0) (fun x hx => (df x hx).continuousAt.continuousWithinAt)
    (fun x hx => (df x (interior_subset hx)).hasDerivWithinAt) fun x hx => by
      --> x0 : 0 ≤ x✝;  x1 : x✝ ≤ 1;  I1 : I x✝ ≤ (σ * A) ^ 2;  hx : x ∈ interior (Set.Ici 0)
      --> ⊢ 0 ≤ D x / √(A ^ 2 + B ^ 2 * x ^ (p + 1)) + (D x ^ 2 / (σ * A ^ 2) + σ * 1) / 2
      have x0 : 0 ≤ x := interior_subset hx
      have r : A ≤ √(A ^ 2 + B ^ 2 * x ^ (p + 1)) := le_sqrt_of_sq_le (le_add_of_nonneg_right (by positivity))
      have a : |D x / √(A ^ 2 + B ^ 2 * x ^ (p + 1))| ≤ |D x| / A := by rw [abs_div, abs_of_nonneg (sqrt_nonneg _)]; /-> ⊢ |D x| / √(A ^ 2 + B ^ 2 * x ^ (p + 1)) ≤ |D x| / A -/ gcongr
      have b : 0 ≤ (|D x| ^ 2 / (σ * A ^ 2) + σ * 1) / 2 - |D x| / A :=
        (by positivity : 0 ≤ (|D x| - σ * A) ^ 2 / (2 * σ * A ^ 2)).trans_eq (by field_simp; /-> ⊢ (|D x| - σ * A) ^ 2 = |D x| ^ 2 + σ ^ 2 * A ^ 2 - |D x| * σ * A * 2 -/ ring)
      rw [sq_abs] at b; /-> b : 0 ≤ (D x ^ 2 / (σ * A ^ 2) + σ * 1) / 2 - |D x| / A -/ linarith [(abs_le.1 a).1]
  have a := mono Set.self_mem_Ici x0 x0
  --> a : f 0 ≤ f x
  have f0 : f 0 = q 0 * A := by simp [f, hI, hA.le, zero_pow_eq, N0]
  have : I x / (σ * A ^ 2) ≤ σ := by rw [div_le_iff₀ (by positivity)]; /-> ⊢ I x ≤ σ * (σ * A ^ 2) -/ linarith
  rw [f0] at a; simp only [f] at a
  --> a : q 0 * A ≤ (∑ e ∈ range N, q e * x ^ e) * √(A ^ 2 + B ^ 2 * x ^ (p + 1)) + (I x / (σ * A ^ 2) + σ * x) / 2
  linarith [mul_le_of_le_one_right σ0.le x1]
end Dot
end
/-! ## What `cell c = 0` says about the integrals over one cell -/
noncomputable section
set_option maxRecDepth 10000
set_option maxHeartbeats 800000
namespace Dot
open Finset Numerics

lemma trim_eq (x h c d) : trim x h c d = x := add_sub_cancel_right _ _
lemma a_ge (c d i) : (if line c d = 2 then -1 else 0) ≤ a c d i := le_max_right _ _
lemma line_two {c d} : line c d = 2 ↔ d = 1 ∧ c % 3 ≠ 0 := by unfold line; /-> ⊢ (if d = 0 then 0 else if d = 1 then if c % 3 = 0 then 1 else 2 else d + 1) = 2 ↔ d = 1 ∧ c % 3 ≠ 0 -/ split_ifs <;> simp_all
lemma expo_nonneg (c d i) {q} (h : q ≠ 9) : 0 ≤ expo c q d i := by simp [expo, h]
lemma expo_ge (c q d i) : (if d = 1 ∧ c % 3 ≠ 0 then -1 else 0) ≤ expo c q d i := by
  by_cases h : q = 9
  --> h : q = 9
  · simpa only [expo, if_pos h, line_two] using a_ge c d i
  --> h : ¬q = 9
  · exact le_trans (by split_ifs <;> norm_num) (expo_nonneg c d i h)
def LL (c p q : ℕ) (s : ℝ) (d : ℕ) : ℕ → ℕ → ℝ := cau (expo c p d) (expo c q d) (d + 1 + s)
lemma full_HI (c p) {q} (hq : q ≠ 9) (N N' C C') : HI (fun w => ex jac w * (ES N (expo c p) C w * ES N' (expo c q) C' w))
    (∑ l ∈ range (min (N 3) (N' 3)), ∑ k ∈ range (min (N 2) (N' 2)), ∑ j ∈ range (min (N 1) (N' 1)), ∑ i ∈ range (min (N 0) (N' 0)),
      m0 N (LL c p q 0) C i j k l * m0 N' (LL c q p 0) C' i j k l) := by
  have h : ∀ d i r : ℕ, 0 < expo c p d i + expo c q d r + (d + 1 + 0) := fun d i r => by
    --> d i r : ℕ  ⊢ 0 < expo c p d i + expo c q d r + (↑d + 1 + 0)
    have x := expo_ge c p d i; have := expo_nonneg c d r hq
    --> x : (if d = 1 ∧ c % 3 ≠ 0 then -1 else 0) ≤ expo c p d i;  this : 0 ≤ expo c q d r
    split_ifs at x with e
    --> e : d = 1 ∧ c % 3 ≠ 0;  x : -1 ≤ expo c p d i
    · rw [e.1] at x this ⊢; push_cast; /-> this : 0 ≤ expo c q 1 r;  x : -1 ≤ expo c p 1 i  ⊢ 0 < expo c p 1 i + expo c q 1 r + (1 + 1 + 0) -/ linarith
    --> e : ¬(d = 1 ∧ c % 3 ≠ 0);  x : 0 ≤ expo c p d i
    · positivity
  refine (ES_HI N N' C C' (fun d => (d : ℕ) + 1 + 0) fun d => h d).congr (fun w => by simp only [add_zero]; rfl) ?_
  --> ⊢ (p1 (N 0) (N' 0) (cm (expo c p 0) (expo c q 0) (↑↑0 + 1 + 0)) fun i i' => p1 (N 1) (N' 1) (cm (expo c p 1) (expo c q 1) (↑↑1 + 1 + 0)) fun j j' => p1 (N 2) (N' 2) (cm (expo c p 2) (expo c q 2) (↑↑2 + 1 + 0)) fun k k' => p1 (N 3) (N' 3) (cm (expo c p 3) (expo c q 3) (↑↑3 + 1 + 0)) fun l l' => C i j k l * C' i' j' k' l') = ∑ l ∈ range (min (N 3) (N' 3)), …
  simp only [Fin.coe_ofNat_eq_mod, Nat.reduceMod, p1_cau (h _), p1_sum]; rfl
/-- The exponents of a term of the bound on `1 / r` or `r`. -/
def ws (c u e v : ℕ) : W := fun d => if (d : ℕ) = 0 ∨ (d : ℕ) = 1 ∧ c % 3 = 0 then lift c e v else 2 * u - 1
def wt (c u : ℕ) (w : W) : ℝ := ∑ e ∈ range (terms c), ∑ v ∈ range (u + 1), weight c u e v * ex (ws c u e v) w
lemma side_pos (c) {u d : ℕ} (hu : u < 2) (hd : 1 ≤ d) (i p) : 0 < expo c (8 + u) d i + expo c (8 + u) d p + (d + 1 + (2 * u - 1)) := by
  have : (1 : ℝ) ≤ d := by exact_mod_cast hd
  interval_cases u <;> push_cast
  --> hu : 0 < 2  ⊢ 0 < expo c 8 d i + expo c 8 d p + (↑d + 1 + (2 * 0 - 1))
  · linarith [expo_nonneg c d i (q := 8) (by decide), expo_nonneg c d p (q := 8) (by decide)]
  --> hu : 1 < 2  ⊢ 0 < expo c 9 d i + expo c 9 d p + (↑d + 1 + (2 * 1 - 1))
  · have x := expo_ge c 9 d i; have y := expo_ge c 9 d p
    --> x : (if d = 1 ∧ c % 3 ≠ 0 then -1 else 0) ≤ expo c 9 d i
    --> y : (if d = 1 ∧ c % 3 ≠ 0 then -1 else 0) ≤ expo c 9 d p
    split_ifs at x y <;> linarith
def side (c u : ℕ) (N N' : ℕ → ℕ) (C C' : T4) (i p j r : ℕ) : ℝ := ∑ l ∈ range (min (N 3) (N' 3)), ∑ k ∈ range (min (N 2) (N' 2)),
  m2 N (LL c (8 + u) (8 + u) (2 * u - 1)) C i j k l * m2 N' (LL c (8 + u) (8 + u) (2 * u - 1)) C' p r k l
lemma wt_HI (c) {u} (hu : u < 2) (N N' C C') : HI (fun w => ex jac w * (wt c u w * (ES N (expo c (8 + u)) C w * ES N' (expo c (8 + u)) C' w)))
    (p1 (N 0) (N' 0) (fun _ _ => 1) fun i p => ∑ e ∈ range (terms c), ∑ v ∈ range (u + 1), weight c u e v * moment c u 0 i p e v *
      p1 (N 1) (N' 1) (cm (expo c (8 + u) 1) (expo c (8 + u) 1) ((1 : ℕ) + 1 + ws c u e v 1)) (side c u N N' C C' i p)) := by
  have h := fun e v => ES_HI N N' (a := expo c (8 + u)) (a' := expo c (8 + u)) C C' (jac + ws c u e v) fun d i p => by
    --> e v : ℕ;  d : Fin 4;  i p : ℕ
    --> ⊢ 0 < expo c (8 + u) (↑d) i + expo c (8 + u) (↑d) p + (jac + ws c u e v) d
    simp only [Pi.add_apply, jac, ws]; split_ifs with x
    --> x : ↑d = 0 ∨ ↑d = 1 ∧ c % 3 = 0
    --> ⊢ 0 < expo c (8 + u) (↑d) i + expo c (8 + u) (↑d) p + (↑↑d + 1 + lift c e v)
    · have y := expo_ge c (8 + u) d i; have z := expo_ge c (8 + u) d p
      --> y : (if ↑d = 1 ∧ c % 3 ≠ 0 then -1 else 0) ≤ expo c (8 + u) (↑d) i
      --> z : (if ↑d = 1 ∧ c % 3 ≠ 0 then -1 else 0) ≤ expo c (8 + u) (↑d) p
      rw [if_neg (by omega)] at y z; unfold lift; /-> y : 0 ≤ expo c (8 + u) (↑d) i;  z : 0 ≤ expo c (8 + u) (↑d) p  ⊢ 0 < expo c (8 + u) (↑d) i + expo c (8 + u) (↑d) p + (↑↑d + 1 + (↑e * (2 / (↑(degree c) + 1)) + 2 * ↑v)) -/ positivity
    --> x : ¬(↑d = 0 ∨ ↑d = 1 ∧ c % 3 = 0)
    --> ⊢ 0 < expo c (8 + u) (↑d) i + expo c (8 + u) (↑d) p + (↑↑d + 1 + (2 * ↑u - 1))
    · exact side_pos c hu (by omega) i p
  refine (HI.sum (s := range (terms c)) fun e _ => HI.sum (s := range (u + 1)) fun v _ => (h e v).smul (weight c u e v)).congr (fun w => ?_) ?_
  --> w : W
  --> ⊢ ∑ i ∈ range (terms c), ∑ i_1 ∈ range (u + 1), weight c u i i_1 * (ex (jac + ws c u i i_1) w * …) = ex jac w * (wt c u w * (ES N (expo c (8 + u)) C w * ES N' (expo c (8 + u)) C' w))
  · simp only [wt, sum_mul, mul_sum, ex_add]; congr! 2; /-> a✝¹ : x✝¹ ∈ range (terms c);  a✝ : x✝ ∈ range (u + 1)  ⊢ weight c u x✝¹ x✝ * (ex jac w * ex (ws c u x✝¹ x✝) w * …) = ex jac w * (weight c u x✝¹ x✝ * ex (ws c u x✝¹ x✝) w * …) -/ ring
  · have s2 : ∀ e v, (jac + ws c u e v) 2 = (2 : ℕ) + 1 + (2 * u - 1) := fun _ _ => rfl
    have s3 : ∀ e v, (jac + ws c u e v) 3 = (3 : ℕ) + 1 + (2 * u - 1) := fun _ _ => rfl
    simp only [s2, s3, p1_cau (side_pos c hu (by decide : 1 ≤ 3)), p1_cau (side_pos c hu (by decide : 1 ≤ 2)), p1_sum (N 2)]
    rw [p1_sum]; refine sum_congr rfl fun e _ => ?_
    --> e : ℕ;  x✝ : e ∈ range (terms c)  ⊢ (long)
    rw [p1_sum]; refine sum_congr rfl fun v _ => ?_
    --> v : ℕ;  x✝ : v ∈ range (u + 1)  ⊢ (long)
    simp only [p1.eq_1 (N 0), mul_sum, one_mul, mul_assoc]; rfl
lemma moment_comm (c u d i p e v) : moment c u d i p e v = moment c u d p i e v := by simp only [moment, add_comm (expo c _ d i)]
def plainSum (c u : ℕ) (N N' : ℕ → ℕ) (C C' : T4) : ℝ := ∑ i ∈ range (N 0), ∑ p ∈ range (min (i + 1) (N' 0)), (if p = i then 1 / 2 else 1) *
  ((∑ e ∈ range (terms c), ∑ v ∈ range (u + 1), weight c u e v * moment c u 0 i p e v) *
    ∑ l ∈ range (min (N 3) (N' 3)), ∑ k ∈ range (min (N 2) (N' 2)), ∑ j ∈ range (min (N 1) (N' 1)),
      m1 N (LL c (8 + u) (8 + u) (2 * u - 1)) C i j k l * m1 N' (LL c (8 + u) (8 + u) (2 * u - 1)) C' p j k l)
lemma plain_HI {c u} (hc : c % 3 ≠ 0) (hu : u < 2) (N N' C C') :
    HI (fun w => ex jac w * (wt c u w * (ES N (expo c (8 + u)) C w * ES N' (expo c (8 + u)) C' w))) (plainSum c u N N' C C' + plainSum c u N' N C' C) := by
  refine (wt_HI c hu N N' C C').congr (fun _ => rfl) ?_
  --> ⊢ (p1 (N 0) (N' 0) (fun x x_1 => 1) fun i p => ∑ e ∈ range (terms c), ∑ v ∈ range (u + 1), weight c u e v * moment c u 0 i p e v * p1 (N 1) (N' 1) (cm (expo c (8 + u) 1) (expo c (8 + u) 1) (↑1 + 1 + ws c u e v 1)) (side c u N N' C C' i p)) = plainSum c u N N' C C' + plainSum c u N' N C' C
  rw [plainSum, plainSum, ← p1_half]
  --> ⊢ … = p1 (N 0) (N' 0) (fun i p => ∑ e ∈ range (terms c), ∑ v ∈ range (u + 1), weight c u e v * moment c u 0 i p e v) fun i p => ∑ l ∈ range (min (N 3) (N' 3)), ∑ k ∈ range (min (N 2) (N' 2)), ∑ j ∈ range (min (N 1) (N' 1)), m1 N (LL c (8 + u) (8 + u) (2 * ↑u - 1)) C i j k l * m1 N' (LL c (8 + u) (8 + u) (2 * ↑u - 1)) C' p j k l
  · have : ∀ e v, ws c u e v 1 = 2 * u - 1 := fun e v => by simp [ws, hc]
    unfold side
    --> ⊢ (p1 (N 0) (N' 0) (fun x x_1 => 1) fun i p => ∑ e ∈ range (terms c), ∑ v ∈ range (u + 1), … * p1 (N 1) (N' 1) … fun j r => ∑ l ∈ range (min (N 3) (N' 3)), ∑ k ∈ range (min (N 2) (N' 2)), m2 N (LL c (8 + u) (8 + u) (2 * ↑u - 1)) C i j k l * m2 N' (LL c (8 + u) (8 + u) (2 * ↑u - 1)) C' p r k l) = …
    simp only [this, p1_sum (N 1), p1_cau (side_pos c hu le_rfl), ← sum_mul]
    simp only [p1, one_mul]; rfl
  · intro i p; /-> i p : ℕ  ⊢ (long) -/ simp only [moment_comm c u 0 p i, min_comm (N' _), mul_comm (m1 N' _ _ _ _ _ _)]
def coupledSum (c u : ℕ) (N N' : ℕ → ℕ) (C C' : T4) : ℝ := ∑ i ∈ range (N 0), ∑ p ∈ range (min (i + 1) (N' 0)), (if p = i then 1 / 2 else 1) *
  (1 * p1 (N 1) (N' 1) (fun j r => ∑ e ∈ range (terms c), ∑ v ∈ range (u + 1), weight c u e v * moment c u 0 i p e v * moment c u 1 j r e v) (side c u N N' C C' i p))
lemma coupled_HI {c u} (hc : c % 3 = 0) (hu : u < 2) (N N' C C') :
    HI (fun w => ex jac w * (wt c u w * (ES N (expo c (8 + u)) C w * ES N' (expo c (8 + u)) C' w))) (coupledSum c u N N' C C' + coupledSum c u N' N C' C) := by
  refine (wt_HI c hu N N' C C').congr (fun _ => rfl) ?_
  --> ⊢ (p1 (N 0) (N' 0) (fun x x_1 => 1) fun i p => ∑ e ∈ range (terms c), ∑ v ∈ range (u + 1), weight c u e v * moment c u 0 i p e v * p1 (N 1) (N' 1) (cm (expo c (8 + u) 1) (expo c (8 + u) 1) (↑1 + 1 + ws c u e v 1)) (side c u N N' C C' i p)) = coupledSum c u N N' C C' + coupledSum c u N' N C' C
  rw [coupledSum, coupledSum]
  refine Eq.trans ?_ (p1_half _ _ (K := fun _ _ => 1) ?_)
  --> ⊢ … = p1 (N 0) (N' 0) (fun x x_1 => 1) fun i p => p1 (N 1) (N' 1) (fun j r => ∑ e ∈ range (terms c), ∑ v ∈ range (u + 1), weight c u e v * moment c u 0 i p e v * moment c u 1 j r e v) (side c u N N' C C' i p)
  · have : ∀ e v, ws c u e v 1 = lift c e v := fun e v => by simp [ws, hc]
    have x : ∀ (K F : ℕ → ℕ → ℝ), p1 (N 1) (N' 1) K F = p1 (N 1) (N' 1) F K := fun K F => by simp only [p1, mul_comm]
    congr 1; ext i p
    --> i p : ℕ
    --> ⊢ ∑ e ∈ range (terms c), ∑ v ∈ range (u + 1), weight c u e v * moment c u 0 i p e v * p1 (N 1) (N' 1) (cm (expo c (8 + u) 1) (expo c (8 + u) 1) (↑1 + 1 + ws c u e v 1)) (side c u N N' C C' i p) = p1 (N 1) (N' 1) (fun j r => ∑ e ∈ range (terms c), ∑ v ∈ range (u + 1), weight c u e v * moment c u 0 i p e v * moment c u 1 j r e v) (side c u N N' C C' i p)
    simp only [this, x _ (side c u N N' C C' i p), p1_sum]
    --> ⊢ ∑ x ∈ range (terms c), ∑ x_1 ∈ range (u + 1), weight c u x x_1 * moment c u 0 i p x x_1 * p1 (N 1) (N' 1) (side c u N N' C C' i p) (cm (expo c (8 + u) 1) (expo c (8 + u) 1) (↑1 + 1 + lift c x x_1)) = ∑ x ∈ range (terms c), ∑ t ∈ range (u + 1), p1 (N 1) (N' 1) (side c u N N' C C' i p) fun i_1 p_1 => weight c u x t * moment c u 0 i p x t * moment c u 1 i_1 p_1 x t
    simp only [p1, mul_sum]; congr! 4; /-> a✝³ : x✝³ ∈ range (terms c);  a✝² : x✝² ∈ range (u + 1);  a✝¹ : x✝¹ ∈ range (N 1);  a✝ : x✝ ∈ range (N' 1)  ⊢ weight c u x✝³ x✝² * moment c u 0 i p x✝³ x✝² * (side c u N N' C C' i p x✝¹ x✝ * cm (expo c (8 + u) 1) (expo c (8 + u) 1) (↑1 + 1 + lift c x✝³ x✝²) x✝¹ x✝) = side c u N N' C C' i p x✝¹ x✝ * (weight c u x✝³ x✝² * moment c u 0 i p x✝³ x✝² * moment c u 1 x✝¹ x✝ x✝³ x✝²) -/ exact mul_left_comm _ _ _
  --> ⊢ ∀ (i p : ℕ), 1 * p1 (N 1) (N' 1) (fun j r => ∑ e ∈ range (terms c), ∑ v ∈ range (u + 1), … * moment c u 1 j r e v) (side c u N N' C C' i p) = 1 * p1 (N' 1) (N 1) (fun j r => ∑ e ∈ range (terms c), ∑ v ∈ range (u + 1), weight c u e v * moment c u 0 p i e v * moment c u 1 j r e v) (side c u N' N C' C p i)
  · intro i p; simp only [p1, side]; rw [sum_comm]; congr! 3 with r _ j _
    --> i p r : ℕ;  a✝¹ : r ∈ range (N' 1);  j : ℕ;  a✝ : j ∈ range (N 1)  ⊢ (long)
    simp only [moment_comm c u 0 p i, moment_comm c u 1 r j, min_comm (N' _), mul_comm (m2 N' _ _ _ _ _ _)]

def coef (c f : ℕ) : T4 := m0 (n f c) (fun d => basis (line c d)) (coefficient f c)
def pw (c i j k l : ℕ) : W := ![a c 0 i, a c 1 j, a c 2 k, a c 3 l]
def FF (c : ℕ) (F : ℕ → ℕ → T4) (q f : ℕ) : W → ℝ := ES (n f c) (expo c q) (F q f)
def lq (q : ℕ) : ℕ := if q < 10 then q else q - 2
def rq (q : ℕ) : ℕ := if q = 9 then 8 else lq q
def wq (c q : ℕ) (w : W) : ℝ := if q < 10 then 1 else wt c (q - 10) w
structure Spec (c : ℕ) (P F : ℕ → ℕ → T4) : Prop where
  faces : ∀ f (d : Fin 4) x y z, ∑ t ∈ range (n f c d), ins d (P f d) t x y z = orientation f c d * face f (which c d) x y z
  gradient : ∀ f (d : Fin 4) i j k l, pw c i j k l d * coef c f i j k l = ∑ e : Fin 4, step e d * F e f i j k l
  flux : ∀ f (e : Fin 4) i j k l, F (4 + e) f i j k l = ∑ d : Fin 4, step e d * P f d i j k l
  function : ∀ f, F 8 f = coef c f
  source : ∀ f i j k l, F 9 f i j k l + energy * coef c f i j k l = -∑ d : Fin 4, (jac d * P f d i j k l + pw c i j k l d * P f d i j k l)
  bounded : ∀ q < 9, ∀ f < m, ∀ w, FF c F q f w = ex (fun d => shift q d) w * ES (n f c) (a c) (F q f) w
  values : ∀ q < 12, ∀ f < m, ∀ g < m, ∃ x, HI (fun w => ex jac w * (wq c q w * (FF c F (lq q) f w * FF c F (rq q) g w))) x ∧ |x - value c q f g| ≤ tolerance
lemma right_of {c q} {x : ℕ → ℕ → ℝ} (h : ∑ f ∈ range m, ∑ g ∈ range m, wrong c q f g (x f g) = 0) {f g} (hf : f < m) (hg : g < m) :
    |x f g - value c q f g| ≤ tolerance := by
  simpa [wrong] using sum_eq_zero_iff.1 (sum_eq_zero_iff.1 h f (mem_range.2 hf)) g (mem_range.2 hg)
lemma sum_guard (N : ℕ) (x : ℕ → ℝ) : ∑ i ∈ range N, (if i < N then x i else 0) = ∑ i ∈ range N, x i :=
  sum_congr rfl fun _ h => if_pos (mem_range.1 h)

open Lean Meta Elab Tactic in
/-- Turns the goal `(let x := v; …; b) = 0 → G` into `b = 0 → G`, with a variable `vx` and an equation `qx : vx = v` for each `x`. -/
elab "name_tables" : tactic => liftMetaTactic fun goal => goal.withContext do
  let .forallE _ eq G _ := (← instantiateMVars (← goal.getType)).cleanupAnnotations | throwError "not an implication"
  let eq := eq.cleanupAnnotations
  let e := eq.appFn!.appArg!.headBeta
  let rec statement : ℕ → Expr → MetaM Expr
    | k + 1, .letE x t v b _ => withLocalDeclD (.mkSimple s!"v{x}") t fun y => do
      withLocalDeclD (.mkSimple s!"q{x}") (mkApp3 (mkConst ``Eq [1]) t y v) fun h => do mkForallFVars #[y, h] (← statement k (b.instantiate1 y))
    | k + 1, .mdata _ b => statement k b
    | _, b => mkArrow (mkApp2 eq.appFn!.appFn! b eq.appArg!) G
  let T ← statement 1000 e
  let new ← mkFreshExprSyntheticOpaqueMVar T
  let rec proof : Expr → Expr → Expr
    | .letE x t v b _, p => .letE x t v (proof b (mkApp2 (p.liftLooseBVars 0 1) (.bvar 0) (mkApp2 (mkConst ``Eq.refl [1]) t (.bvar 0)))) false
    | .mdata _ b, p => proof b p
    | _, p => p
  goal.assign (proof e (mkApp2 (mkConst ``id [0]) T new))
  return [(← new.mvarId!.introNP (T.getNumHeadForalls - G.getNumHeadForalls - 1)).2]

theorem spec (c : ℕ) (npos : ∀ f, ∀ d < 4, 0 < n f c d) : cell c = 0 → ∃ P F, Spec c P F := by
  delta cell
  name_tables
  --> vB : ℕ → ℕ → ℕ → ℝ;  qB : vB = fun d k i => basis (line c d) k i;  vC_0 : ℕ → ℕ → ℕ → ℕ → ℝ
  --> qC_0 : vC_0 = fun i j k l => coefficient 0 c i j k l;  vC_1 : ℕ → ℕ → ℕ → ℕ → ℕ → ℝ
  --> qC_1 : vC_1 = fun f i j k l => coefficient (f + 1) c i j k l;  vC : ℕ → ℕ → ℕ → ℕ → ℕ → ℝ
  --> qC : vC = fun f i j k l => if f = 0 then vC_0 i j k l else vC_1 (f - 1) i j k l
  --> vC3top_0 : ℕ → ℕ → ℕ → ℕ
  --> qC3top_0 : vC3top_0 = fun i j k => have guess := min (n 0 c 3) (reach 8 0 c 3 i j k); if (∑ t ∈ range (n 0 c 3 - guess), if vC_0 i j k (guess + t) = 0 then 0 else 1) = 0 then guess else n 0 c 3
  --> vC3top_1 : ℕ → ℕ → ℕ → ℕ → ℕ
  --> qC3top_1 : vC3top_1 = fun f i j k => have guess := min (n (f + 1) c 3) (reach 8 (f + 1) c 3 i j k); if (∑ t ∈ range (n (f + 1) c 3 - guess), if vC_1 f i j k (guess + t) = 0 then 0 else 1) = 0 then guess else n (f + 1) c 3
  --> vC3_0 : ℕ → ℕ → ℕ → ℕ → ℝ
  --> qC3_0 : vC3_0 = fun i j k l => ∑ t ∈ range (vC3top_0 i j k - l), vB 3 l (l + t) * vC_0 i j k (l + t)
  --> vC3_1 : ℕ → ℕ → ℕ → ℕ → ℕ → ℝ
  --> qC3_1 : vC3_1 = fun f i j k l => ∑ t ∈ range (vC3top_1 f i j k - l), vB 3 l (l + t) * vC_1 f i j k (l + t)
  --> vC3 : ℕ → ℕ → ℕ → ℕ → ℕ → ℝ
  --> qC3 : vC3 = fun f i j k l => if f = 0 then vC3_0 i j k l else vC3_1 (f - 1) i j k l
  --> vC2top_0 : ℕ → ℕ → ℕ → ℕ
  --> qC2top_0 : vC2top_0 = fun i j l => have guess := min (n 0 c 2) (reach 8 0 c 2 i j l); if (∑ t ∈ range (n 0 c 2 - guess), if vC3_0 i j (guess + t) l = 0 then 0 else 1) = 0 then guess else n 0 c 2
  --> vC2top_1 : ℕ → ℕ → ℕ → ℕ → ℕ
  --> qC2top_1 : vC2top_1 = fun f i j l => have guess := min (n (f + 1) c 2) (reach 8 (f + 1) c 2 i j l); if (∑ t ∈ range (n (f + 1) c 2 - guess), if vC3_1 f i j (guess + t) l = 0 then 0 else 1) = 0 then guess else n (f + 1) c 2
  --> vC2_0 : ℕ → ℕ → ℕ → ℕ → ℝ
  --> qC2_0 : vC2_0 = fun i j l k => ∑ t ∈ range (vC2top_0 i j l - k), vB 2 k (k + t) * vC3_0 i j (k + t) l
  --> vC2_1 : ℕ → ℕ → ℕ → ℕ → ℕ → ℝ
  --> qC2_1 : vC2_1 = fun f i j l k => ∑ t ∈ range (vC2top_1 f i j l - k), vB 2 k (k + t) * vC3_1 f i j (k + t) l
  --> vC2 : ℕ → ℕ → ℕ → ℕ → ℕ → ℝ
  --> qC2 : vC2 = fun f i j k l => if f = 0 then vC2_0 i j l k else vC2_1 (f - 1) i j l k
  --> vC1top_0 : ℕ → ℕ → ℕ → ℕ
  --> qC1top_0 : vC1top_0 = fun i l k => have guess := min (n 0 c 1) (reach 8 0 c 1 i k l); if (∑ t ∈ range (n 0 c 1 - guess), if vC2_0 i (guess + t) l k = 0 then 0 else 1) = 0 then guess else n 0 c 1
  --> vC1top_1 : ℕ → ℕ → ℕ → ℕ → ℕ
  --> qC1top_1 : vC1top_1 = fun f i l k => have guess := min (n (f + 1) c 1) (reach 8 (f + 1) c 1 i k l); if (∑ t ∈ range (n (f + 1) c 1 - guess), if vC2_1 f i (guess + t) l k = 0 then 0 else 1) = 0 then guess else n (f + 1) c 1
  --> vC1_0 : ℕ → ℕ → ℕ → ℕ → ℝ
  --> qC1_0 : vC1_0 = fun i l k j => ∑ t ∈ range (vC1top_0 i l k - j), vB 1 j (j + t) * vC2_0 i (j + t) l k
  --> vC1_1 : ℕ → ℕ → ℕ → ℕ → ℕ → ℝ
  --> qC1_1 : vC1_1 = fun f i l k j => ∑ t ∈ range (vC1top_1 f i l k - j), vB 1 j (j + t) * vC2_1 f i (j + t) l k
  --> vC1 : ℕ → ℕ → ℕ → ℕ → ℕ → ℝ
  --> qC1 : vC1 = fun f i j k l => if f = 0 then vC1_0 i l k j else vC1_1 (f - 1) i l k j
  --> vC0top_0 : ℕ → ℕ → ℕ → ℕ
  --> qC0top_0 : vC0top_0 = fun l k j => have guess := min (n 0 c 0) (reach 8 0 c 0 j k l); if (∑ t ∈ range (n 0 c 0 - guess), if vC1_0 (guess + t) l k j = 0 then 0 else 1) = 0 then guess else n 0 c 0
  --> vC0top_1 : ℕ → ℕ → ℕ → ℕ → ℕ
  --> qC0top_1 : vC0top_1 = fun f l k j => have guess := min (n (f + 1) c 0) (reach 8 (f + 1) c 0 j k l); if (∑ t ∈ range (n (f + 1) c 0 - guess), if vC1_1 f (guess + t) l k j = 0 then 0 else 1) = 0 then guess else n (f + 1) c 0
  --> vC0_0 : ℕ → ℕ → ℕ → ℕ → ℝ
  --> qC0_0 : vC0_0 = fun l k j i => ∑ t ∈ range (vC0top_0 l k j - i), vB 0 i (i + t) * vC1_0 (i + t) l k j
  --> vC0_1 : ℕ → ℕ → ℕ → ℕ → ℕ → ℝ
  --> qC0_1 : vC0_1 = fun f l k j i => ∑ t ∈ range (vC0top_1 f l k j - i), vB 0 i (i + t) * vC1_1 f (i + t) l k j
  --> vC0 : ℕ → ℕ → ℕ → ℕ → ℕ → ℝ
  --> qC0 : vC0 = fun f i j k l => if f = 0 then vC0_0 l k j i else vC0_1 (f - 1) l k j i
  --> vR3_0 : ℕ → ℕ → ℕ → ℝ
  --> qR3_0 : vR3_0 = fun k j i => ∑ t ∈ range (n 0 c 3), generator 1 (min 0 1) (line c 3) t * vC0_0 t k j i
  --> vR3_1 : ℕ → ℕ → ℕ → ℕ → ℝ
  --> qR3_1 : vR3_1 = fun f k j i => ∑ t ∈ range (n (f + 1) c 3), generator 1 (min (f + 1) 1) (line c 3) t * vC0_1 f t k j i
  --> vD3_0 : ℕ → ℕ → ℕ → ℕ → ℝ
  --> qD3_0 : vD3_0 = fun k j i l => have s := line c 3; ∑ t ∈ range (columns (min 0 1) s l), down (min 0 1) s l t * vC0_0 (column (min 0 1) s l t) k j i
  --> vD3_1 : ℕ → ℕ → ℕ → ℕ → ℕ → ℝ
  --> qD3_1 : vD3_1 = fun f k j i l => have s := line c 3; ∑ t ∈ range (columns (min (f + 1) 1) s l), down (min (f + 1) 1) s l t * vC0_1 f (column (min (f + 1) 1) s l t) k j i
  --> vQ3_0 : ℕ → ℕ → ℕ → ℕ → ℝ
  --> qQ3_0 : vQ3_0 = fun k j i l => Numerics.slope c 3 l k * vD3_0 k j i l + kick (min 0 1) c 3 l * vR3_0 k j i + ∑ t ∈ range (slabs (min 0 1) (line c 3)), drain (c - c % 3 / 2) 2 t l * face_0 (slab c 3 + t) i j k
  --> vQ3_1 : ℕ → ℕ → ℕ → ℕ → ℕ → ℝ
  --> qQ3_1 : vQ3_1 = fun f k j i l => Numerics.slope c 3 l k * vD3_1 f k j i l + kick (min (f + 1) 1) c 3 l * vR3_1 f k j i + ∑ t ∈ range (slabs (min (f + 1) 1) (line c 3)), drain (c - c % 3 / 2) 2 t l * face_1 f (slab c 3 + t) i j k
  --> vQ3 : ℕ → ℕ → ℕ → ℕ → ℕ → ℝ
  --> qQ3 : vQ3 = fun f i j k l => if f = 0 then vQ3_0 k j i l else vQ3_1 (f - 1) k j i l
  --> vR2_0 : ℕ → ℕ → ℕ → ℝ
  --> qR2_0 : vR2_0 = fun j i l => ∑ t ∈ range (n 0 c 2), generator 1 (min 0 1) (line c 2) t * vD3_0 t j i l
  --> vR2_1 : ℕ → ℕ → ℕ → ℕ → ℝ
  --> qR2_1 : vR2_1 = fun f j i l => ∑ t ∈ range (n (f + 1) c 2), generator 1 (min (f + 1) 1) (line c 2) t * vD3_1 f t j i l
  --> vD2_0 : ℕ → ℕ → ℕ → ℕ → ℝ
  --> qD2_0 : vD2_0 = fun j i l k => have s := line c 2; ∑ t ∈ range (columns (min 0 1) s k), down (min 0 1) s k t * vD3_0 (column (min 0 1) s k t) j i l
  --> vD2_1 : ℕ → ℕ → ℕ → ℕ → ℕ → ℝ
  --> qD2_1 : vD2_1 = fun f j i l k => have s := line c 2; ∑ t ∈ range (columns (min (f + 1) 1) s k), down (min (f + 1) 1) s k t * vD3_1 f (column (min (f + 1) 1) s k t) j i l
  --> vQ2_0 : ℕ → ℕ → ℕ → ℕ → ℝ;  vQ2_1 vQ2 : ℕ → ℕ → ℕ → ℕ → ℕ → ℝ
  --> qQ2 : vQ2 = fun f i j k l => if f = 0 then vQ2_0 j i l k else vQ2_1 (f - 1) j i l k
  --> vR1_0 : ℕ → ℕ → ℕ → ℝ
  --> qR1_0 : vR1_0 = fun i l k => ∑ t ∈ range (n 0 c 1), generator 1 (min 0 1) (line c 1) t * vD2_0 t i l k
  --> vR1_1 : ℕ → ℕ → ℕ → ℕ → ℝ
  --> qR1_1 : vR1_1 = fun f i l k => ∑ t ∈ range (n (f + 1) c 1), generator 1 (min (f + 1) 1) (line c 1) t * vD2_1 f t i l k
  --> vD1_0 : ℕ → ℕ → ℕ → ℕ → ℝ
  --> qD1_0 : vD1_0 = fun i l k j => have s := line c 1; ∑ t ∈ range (columns (min 0 1) s j), down (min 0 1) s j t * vD2_0 (column (min 0 1) s j t) i l k
  --> vD1_1 : ℕ → ℕ → ℕ → ℕ → ℕ → ℝ
  --> qD1_1 : vD1_1 = fun f i l k j => have s := line c 1; ∑ t ∈ range (columns (min (f + 1) 1) s j), down (min (f + 1) 1) s j t * vD2_1 f (column (min (f + 1) 1) s j t) i l k
  --> vQ1_0 : ℕ → ℕ → ℕ → ℕ → ℝ;  vQ1_1 vQ1 : ℕ → ℕ → ℕ → ℕ → ℕ → ℝ
  --> qQ1 : vQ1 = fun f i j k l => if f = 0 then vQ1_0 i l k j else vQ1_1 (f - 1) i l k j
  --> vR0_0 : ℕ → ℕ → ℕ → ℝ
  --> qR0_0 : vR0_0 = fun l k j => ∑ t ∈ range (n 0 c 0), generator 1 (min 0 1) (line c 0) t * vD1_0 t l k j
  --> vR0_1 : ℕ → ℕ → ℕ → ℕ → ℝ
  --> qR0_1 : vR0_1 = fun f l k j => ∑ t ∈ range (n (f + 1) c 0), generator 1 (min (f + 1) 1) (line c 0) t * vD1_1 f t l k j
  --> vQ0_0 : ℕ → ℕ → ℕ → ℕ → ℝ;  vQ0_1 vQ0 : ℕ → ℕ → ℕ → ℕ → ℕ → ℝ
  --> qQ0 : vQ0 = fun f i j k l => if f = 0 then vQ0_0 l k j i else vQ0_1 (f - 1) l k j i
  --> vQ : ℕ → ℕ → ℕ → ℕ → ℕ → ℕ → ℝ
  --> qQ : vQ = fun f d i j k l => if d = 0 then vQ0 f i j k l else if d = 1 then vQ1 f i j k l else if d = 2 then vQ2 f i j k l else if d = 3 then vQ3 f i j k l else 0
  --> vF0_0 : ℕ → ℕ → ℕ → ℝ
  --> qF0_0 : vF0_0 = fun j k l => orientation 0 c 0 * face 0 (which c 0) j k l - ∑ i ∈ range (n 0 c 0), (vQ 0 0 i j k l - vQ 0 1 i j k l)
  --> vF0_1 : ℕ → ℕ → ℕ → ℕ → ℝ
  --> qF0_1 : vF0_1 = fun f j k l => orientation (f + 1) c 0 * face (f + 1) (which c 0) j k l - ∑ i ∈ range (n (f + 1) c 0), (vQ (f + 1) 0 i j k l - vQ (f + 1) 1 i j k l)
  --> vF0 : ℕ → ℕ → ℕ → ℕ → ℝ
  --> qF0 : vF0 = fun f j k l => if f = 0 then vF0_0 j k l else vF0_1 (f - 1) j k l;  vF1_0 : ℕ → ℕ → ℕ → ℝ
  --> qF1_0 : vF1_0 = fun i k l => orientation 0 c 1 * face 0 (which c 1) i k l - ∑ j ∈ range (n 0 c 1), (vQ 0 1 i j k l - vQ 0 2 i j k l)
  --> vF1_1 : ℕ → ℕ → ℕ → ℕ → ℝ
  --> qF1_1 : vF1_1 = fun f i k l => orientation (f + 1) c 1 * face (f + 1) (which c 1) i k l - ∑ j ∈ range (n (f + 1) c 1), (vQ (f + 1) 1 i j k l - vQ (f + 1) 2 i j k l)
  --> vF1 : ℕ → ℕ → ℕ → ℕ → ℝ
  --> qF1 : vF1 = fun f i k l => if f = 0 then vF1_0 i k l else vF1_1 (f - 1) i k l;  vF2_0 : ℕ → ℕ → ℕ → ℝ
  --> qF2_0 : vF2_0 = fun i j l => orientation 0 c 2 * face 0 (which c 2) i j l - ∑ k ∈ range (n 0 c 2), (vQ 0 2 i j k l - vQ 0 3 i j k l)
  --> vF2_1 : ℕ → ℕ → ℕ → ℕ → ℝ
  --> qF2_1 : vF2_1 = fun f i j l => orientation (f + 1) c 2 * face (f + 1) (which c 2) i j l - ∑ k ∈ range (n (f + 1) c 2), (vQ (f + 1) 2 i j k l - vQ (f + 1) 3 i j k l)
  --> vF2 : ℕ → ℕ → ℕ → ℕ → ℝ
  --> qF2 : vF2 = fun f i j l => if f = 0 then vF2_0 i j l else vF2_1 (f - 1) i j l;  vF3_0 : ℕ → ℕ → ℕ → ℝ
  --> qF3_0 : vF3_0 = fun i j k => orientation 0 c 3 * face 0 (which c 3) i j k - ∑ l ∈ range (n 0 c 3), (vQ 0 3 i j k l - vQ 0 4 i j k l)
  --> vF3_1 : ℕ → ℕ → ℕ → ℕ → ℝ
  --> qF3_1 : vF3_1 = fun f i j k => orientation (f + 1) c 3 * face (f + 1) (which c 3) i j k - ∑ l ∈ range (n (f + 1) c 3), (vQ (f + 1) 3 i j k l - vQ (f + 1) 4 i j k l)
  --> vF3 : ℕ → ℕ → ℕ → ℕ → ℝ
  --> qF3 : vF3 = fun f i j k => if f = 0 then vF3_0 i j k else vF3_1 (f - 1) i j k
  --> vfix : ℕ → ℕ → ℕ → ℕ → ℕ → ℕ → ℝ
  --> qfix : vfix = fun f d i j k l => if d = 0 then profile (min f 1) (line c 0) i * vF0 f j k l else if d = 1 then profile (min f 1) (line c 1) j * vF1 f i k l else if d = 2 then profile (min f 1) (line c 2) k * vF2 f i j l else profile (min f 1) (line c 3) l * vF3 f i j k
  --> vP : ℕ → ℕ → ℕ → ℕ → ℕ → ℕ → ℝ
  --> qP : vP = fun f d i j k l => vQ f d i j k l - vQ f (d + 1) i j k l + vfix f d i j k l
  --> vfield : ℕ → ℕ → ℕ → ℕ → ℕ → ℕ → ℝ;  vsquare vcross vplain vcoupled : ℕ → ℕ
  --> ⊢ (∑ x ∈ range 3, ∑ y ∈ range 3, vsquare (3 * x + y) + vcross 9 + ∑ u ∈ range 2, if c % 3 = 0 then vcoupled u else vplain u) = 0 → ∃ P F, Spec c P F
  have hsquare : ∀ q < 9, vsquare q = 0 → (∀ f < m, ∀ w, FF c vfield q f w = ex (fun d => shift q d) w * ES (n f c) (a c) (vfield q f) w) ∧
      ∀ f < m, ∀ g < m, ∃ x, HI (fun w => ex jac w * (FF c vfield q f w * FF c vfield q g w)) x ∧ |x - value c q f g| ≤ tolerance := by
    intro q hq; rw [qsquare]; clear * - hq
    --> q : ℕ;  hq : q < 9  ⊢ (long)
    name_tables
    --> vL : ℕ → ℕ → ℕ → ℝ;  qL : vL = fun d k i => trim (cauchy c d q q 0 k i) 0 c d
    --> vX_0 : ℕ → ℕ → ℕ → ℕ → ℝ;  qX_0 : vX_0 = fun i j k l => trim (vfield q 0 i j k l) 0 c 4
    --> vX_1 : ℕ → ℕ → ℕ → ℕ → ℕ → ℝ;  qX_1 : vX_1 = fun f i j k l => trim (vfield q (f + 1) i j k l) 0 c 4
    --> vX : ℕ → ℕ → ℕ → ℕ → ℕ → ℝ
    --> qX : vX = fun f i j k l => if f = 0 then vX_0 i j k l else vX_1 (f - 1) i j k l
    --> vX3top_0 : ℕ → ℕ → ℕ → ℕ
    --> qX3top_0 : vX3top_0 = fun i j k => have guess := min (n 0 c 3) (reach q 0 c 3 i j k); if (∑ t ∈ range (n 0 c 3 - guess), if vX_0 i j k (guess + t) = 0 then 0 else 1) = 0 then guess else n 0 c 3
    --> vX3top_1 : ℕ → ℕ → ℕ → ℕ → ℕ
    --> qX3top_1 : vX3top_1 = fun f i j k => have guess := min (n (f + 1) c 3) (reach q (f + 1) c 3 i j k); if (∑ t ∈ range (n (f + 1) c 3 - guess), if vX_1 f i j k (guess + t) = 0 then 0 else 1) = 0 then guess else n (f + 1) c 3
    --> vX3_0 : ℕ → ℕ → ℕ → ℕ → ℝ
    --> qX3_0 : vX3_0 = fun i j k l => trim (∑ t ∈ range (vX3top_0 i j k - l), vL 3 l (l + t) * vX_0 i j k (l + t)) 0 c 4
    --> vX3_1 : ℕ → ℕ → ℕ → ℕ → ℕ → ℝ
    --> qX3_1 : vX3_1 = fun f i j k l => trim (∑ t ∈ range (vX3top_1 f i j k - l), vL 3 l (l + t) * vX_1 f i j k (l + t)) 0 c 4
    --> vX3 : ℕ → ℕ → ℕ → ℕ → ℕ → ℝ
    --> qX3 : vX3 = fun f i j k l => if f = 0 then vX3_0 i j k l else vX3_1 (f - 1) i j k l
    --> vX2top_0 : ℕ → ℕ → ℕ → ℕ
    --> qX2top_0 : vX2top_0 = fun i j l => have guess := min (n 0 c 2) (reach q 0 c 2 i j l); if (∑ t ∈ range (n 0 c 2 - guess), if vX3_0 i j (guess + t) l = 0 then 0 else 1) = 0 then guess else n 0 c 2
    --> vX2top_1 : ℕ → ℕ → ℕ → ℕ → ℕ
    --> qX2top_1 : vX2top_1 = fun f i j l => have guess := min (n (f + 1) c 2) (reach q (f + 1) c 2 i j l); if (∑ t ∈ range (n (f + 1) c 2 - guess), if vX3_1 f i j (guess + t) l = 0 then 0 else 1) = 0 then guess else n (f + 1) c 2
    --> vX2_0 : ℕ → ℕ → ℕ → ℕ → ℝ
    --> qX2_0 : vX2_0 = fun i j l k => trim (∑ t ∈ range (vX2top_0 i j l - k), vL 2 k (k + t) * vX3_0 i j (k + t) l) 0 c 4
    --> vX2_1 : ℕ → ℕ → ℕ → ℕ → ℕ → ℝ
    --> qX2_1 : vX2_1 = fun f i j l k => trim (∑ t ∈ range (vX2top_1 f i j l - k), vL 2 k (k + t) * vX3_1 f i j (k + t) l) 0 c 4
    --> vX2 : ℕ → ℕ → ℕ → ℕ → ℕ → ℝ
    --> qX2 : vX2 = fun f i j k l => if f = 0 then vX2_0 i j l k else vX2_1 (f - 1) i j l k
    --> vX1top_0 : ℕ → ℕ → ℕ → ℕ
    --> qX1top_0 : vX1top_0 = fun i l k => have guess := min (n 0 c 1) (reach q 0 c 1 i k l); if (∑ t ∈ range (n 0 c 1 - guess), if vX2_0 i (guess + t) l k = 0 then 0 else 1) = 0 then guess else n 0 c 1
    --> vX1top_1 : ℕ → ℕ → ℕ → ℕ → ℕ
    --> qX1top_1 : vX1top_1 = fun f i l k => have guess := min (n (f + 1) c 1) (reach q (f + 1) c 1 i k l); if (∑ t ∈ range (n (f + 1) c 1 - guess), if vX2_1 f i (guess + t) l k = 0 then 0 else 1) = 0 then guess else n (f + 1) c 1
    --> vX1_0 : ℕ → ℕ → ℕ → ℕ → ℝ
    --> qX1_0 : vX1_0 = fun i l k j => trim (∑ t ∈ range (vX1top_0 i l k - j), vL 1 j (j + t) * vX2_0 i (j + t) l k) 0 c 4
    --> vX1_1 : ℕ → ℕ → ℕ → ℕ → ℕ → ℝ
    --> qX1_1 : vX1_1 = fun f i l k j => trim (∑ t ∈ range (vX1top_1 f i l k - j), vL 1 j (j + t) * vX2_1 f i (j + t) l k) 0 c 4
    --> vX1 : ℕ → ℕ → ℕ → ℕ → ℕ → ℝ
    --> qX1 : vX1 = fun f i j k l => if f = 0 then vX1_0 i l k j else vX1_1 (f - 1) i l k j
    --> vX0top_0 : ℕ → ℕ → ℕ → ℕ
    --> qX0top_0 : vX0top_0 = fun l k j => have guess := min (n 0 c 0) (reach q 0 c 0 j k l); if (∑ t ∈ range (n 0 c 0 - guess), if vX1_0 (guess + t) l k j = 0 then 0 else 1) = 0 then guess else n 0 c 0
    --> vX0top_1 : ℕ → ℕ → ℕ → ℕ → ℕ
    --> qX0top_1 : vX0top_1 = fun f l k j => have guess := min (n (f + 1) c 0) (reach q (f + 1) c 0 j k l); if (∑ t ∈ range (n (f + 1) c 0 - guess), if vX1_1 f (guess + t) l k j = 0 then 0 else 1) = 0 then guess else n (f + 1) c 0
    --> vX0_0 : ℕ → ℕ → ℕ → ℕ → ℝ
    --> qX0_0 : vX0_0 = fun l k j i => trim (∑ t ∈ range (vX0top_0 l k j - i), vL 0 i (i + t) * vX1_0 (i + t) l k j) 0 c 4
    --> vX0_1 : ℕ → ℕ → ℕ → ℕ → ℕ → ℝ
    --> qX0_1 : vX0_1 = fun f l k j i => trim (∑ t ∈ range (vX0top_1 f l k j - i), vL 0 i (i + t) * vX1_1 f (i + t) l k j) 0 c 4
    --> vX0 : ℕ → ℕ → ℕ → ℕ → ℕ → ℝ
    --> qX0 : vX0 = fun f i j k l => if f = 0 then vX0_0 l k j i else vX0_1 (f - 1) l k j i
    --> vpart : ℕ → ℕ → ℕ → ℝ
    --> qpart : vpart = fun f g l => if l < min (n f c 3) (n g c 3) then ∑ k ∈ range (min (n f c 2) (n g c 2)), ∑ j ∈ range (min (n f c 1) (n g c 1)), ∑ i ∈ range (min (n f c 0) (n g c 0)), (if f = 0 then vX0_0 l k j i else vX0_1 (f - 1) l k j i) * if g = 0 then vX0_0 l k j i else vX0_1 (g - 1) l k j i else 0
    --> vwhole : ℕ → ℕ → ℝ;  qwhole : vwhole = fun f g => ∑ l ∈ range (min (n f c 3) (n g c 3)), vpart f g l
    --> ⊢ (∑ f ∈ range m, ∑ g ∈ range m, wrong c q f g (vwhole f g) + ∑ f ∈ range m, ∑ i ∈ range (n f c 0), ∑ j ∈ range (n f c 1), ∑ k ∈ range (n f c 2), ∑ l ∈ range (n f c 3), if unbounded c q 0 i + unbounded c q 1 j + unbounded c q 2 k + unbounded c q 3 l = 0 ∨ vX f i j k l = 0 then 0 else 1) = 0 → …
    simp only [trim_eq] at qL qX_0 qX_1 qX3_0 qX3_1 qX2_0 qX2_1 qX1_0 qX1_1 qX0_0 qX0_1; have hX : ∀ f i j k l, vX f i j k l = vfield q f i j k l := (by clear * - qX qX_0 qX_1; subst_vars; intro f i j k l; cases f <;> rfl); clear qX_0 qX_1; have hX3 : ∀ f i j k l, vX3 f i j k l = tri (n f c 3) (reach q f c 3 i j k) (vL 3) (fun t => vX f i j k t) l := (by clear * - qX3 qX3_0 qX3_1 qX qX3top_0 qX3top_1; subst_vars; intro f i j k l; cases f <;> rfl); clear qX3_0 qX3_1 qX qX3top_0 qX3top_1; have hX2 : ∀ f i j k l, vX2 f i j k l = tri (n f c 2) (reach q f c 2 i j l) (vL 2) (fun t => vX3 f i j t l) k := (by clear * - qX2 qX2_0 qX2_1 qX3 qX2top_0 qX2top_1; subst_vars; intro f i j k l; cases f <;> rfl); clear qX2_0 qX2_1 qX3 qX2top_0 qX2top_1; have hX1 : ∀ f i j k l, vX1 f i j k l = tri (n f c 1) (reach q f c 1 i k l) (vL 1) (fun t => vX2 f i t k l) j := (by clear * - qX1 qX1_0 qX1_1 qX2 qX1top_0 qX1top_1; subst_vars; intro f i j k l; cases f <;> rfl); clear qX1_0 qX1_1 qX2 qX1top_0 qX1top_1; have hX0 : ∀ f i j k l, vX0 f i j k l = tri (n f c 0) (reach q f c 0 j k l) (vL 0) (fun t => vX1 f t j k l) i := (by clear * - qX0 qX0_0 qX0_1 qX1 qX0top_0 qX0top_1; subst_vars; intro f i j k l; cases f <;> rfl); clear qX0_0 qX0_1 qX1 qX0top_0 qX0top_1; have eX : ∀ f i j k l, vX0 f i j k l = m0 (n f c) vL (vfield q f) i j k l := (by intros; /-> qL : vL = fun d k i => cauchy c d q q 0 k i  ⊢ vX0 f✝ i✝ j✝ k✝ l✝ = m0 (n f✝ c) vL (vfield q f✝) i✝ j✝ k✝ l✝ -/ simp only [hX3, m3, hX2, m2, hX1, m1, hX0, m0, hX, tri_eq])
    --> qL : vL = fun d k i => cauchy c d q q 0 k i
    subst_vars; beta_reduce
    --> hX3 : ∀ (f i j k l : ℕ), vX3 f i j k l = tri (n f c 3) (reach q f c 3 i j k) ((fun d k i => cauchy c d q q 0 k i) 3) (fun t => vX f i j k t) l
    --> hX2 : ∀ (f i j k l : ℕ), vX2 f i j k l = tri (n f c 2) (reach q f c 2 i j l) ((fun d k i => cauchy c d q q 0 k i) 2) (fun t => vX3 f i j t l) k
    --> hX1 : ∀ (f i j k l : ℕ), vX1 f i j k l = tri (n f c 1) (reach q f c 1 i k l) ((fun d k i => cauchy c d q q 0 k i) 1) (fun t => vX2 f i t k l) j
    --> hX0 : ∀ (f i j k l : ℕ), (fun f i j k l => if f = 0 then vX0_0 l k j i else vX0_1 (f - 1) l k j i) f i j k l = tri (n f c 0) (reach q f c 0 j k l) ((fun d k i => cauchy c d q q 0 k i) 0) (fun t => vX1 f t j k l) i
    --> eX : ∀ (f i j k l : ℕ), (fun f i j k l => if f = 0 then vX0_0 l k j i else vX0_1 (f - 1) l k j i) f i j k l = m0 (n f c) (fun d k i => cauchy c d q q 0 k i) (vfield q f) i j k l
    --> ⊢ (∑ f ∈ range m, ∑ g ∈ range m, wrong c q f g (∑ l ∈ range (min (n f c 3) (n g c 3)), if l < min (n f c 3) (n g c 3) then ∑ k ∈ range (min (n f c 2) (n g c 2)), ∑ j ∈ range (min (n f c 1) (n g c 1)), ∑ i ∈ range (min (n f c 0) (n g c 0)), (if f = 0 then vX0_0 l k j i else vX0_1 (f - 1) l k j i) * if g = 0 then vX0_0 l k j i else vX0_1 (g - 1) l k j i else 0) + …) = 0 → …
    intro h; rw [Nat.add_eq_zero_iff] at h
    refine ⟨fun f hf w => ?_, fun f hf g hg => ⟨_, (full_HI c q hq.ne _ _ _ _).congr (fun _ => rfl) ?_, right_of h.1 hf hg⟩⟩
    --> f : ℕ;  hf : f < m;  w : W
    --> ⊢ FF c vfield q f w = ex (fun d => shift q ↑d) w * ES (n f c) (a c) (vfield q f) w
    · rw [FF, ES, ES, S4_mul]; refine S4_congr fun i hi j hj k hk l hl => ?_
      --> i : ℕ;  hi : i < n f c 0;  j : ℕ;  hj : j < n f c 1;  k : ℕ;  hk : k < n f c 2;  l : ℕ
      --> hl : l < n f c 3
      --> ⊢ vfield q f i j k l * ex ![expo c q 0 i, expo c q 1 j, expo c q 2 k, expo c q 3 l] w = ex (fun d => shift q ↑d) w * (vfield q f i j k l * ex ![a c 0 i, a c 1 j, a c 2 k, a c 3 l] w)
      have z := h.2
      --> z : (∑ f ∈ range m, ∑ i ∈ range (n f c 0), ∑ j ∈ range (n f c 1), ∑ k ∈ range (n f c 2), ∑ l ∈ range (n f c 3), if unbounded c q 0 i + unbounded c q 1 j + unbounded c q 2 k + unbounded c q 3 l = 0 ∨ vX f i j k l = 0 then 0 else 1) = 0
      simp only [sum_eq_zero_iff, mem_range, ite_eq_left_iff, one_ne_zero, imp_false, not_not, hX, Nat.add_eq_zero_iff, unbounded] at z
      --> z : ∀ i < m, ∀ i_1 < n i c 0, ∀ i_2 < n i c 1, ∀ i_3 < n i c 2, ∀ i_4 < n i c 3, ((0 ≤ Numerics.a c 0 i_1 + shift q 0 ∧ 0 ≤ Numerics.a c 1 i_2 + shift q 1) ∧ 0 ≤ Numerics.a c 2 i_3 + shift q 2) ∧ 0 ≤ Numerics.a c 3 i_4 + shift q 3 ∨ vfield q i i_1 i_2 i_3 i_4 = 0
      rcases z f hf i hi j hj k hk l hl with ⟨⟨⟨z0, z1⟩, z2⟩, z3⟩ | z
      --> z3 : 0 ≤ a c 3 l + shift q 3;  z2 : 0 ≤ a c 2 k + shift q 2;  z0 : 0 ≤ a c 0 i + shift q 0
      --> z1 : 0 ≤ a c 1 j + shift q 1
      · rw [mul_left_comm, ← ex_add, add_comm]; congr 2; clear * - z0 z1 z2 z3 hq
        --> ⊢ … = … + fun d => shift q ↑d
        ext d; /-> d : Fin (Nat.succ 3)  ⊢ … d = (… + fun d => shift q ↑d) d -/ fin_cases d <;> simp [expo, hq.ne, z0, z1, z2, z3, -Matrix.cons_add]
      --> z : vfield q f i j k l = 0
      · simp only [z, zero_mul, mul_zero]
    --> f : ℕ;  hf : f < m;  g : ℕ;  hg : g < m
    --> ⊢ ∑ l ∈ range (min (n f c 3) (n g c 3)), ∑ k ∈ range (min (n f c 2) (n g c 2)), ∑ j ∈ range (min (n f c 1) (n g c 1)), ∑ i ∈ range (min (n f c 0) (n g c 0)), m0 (n f c) (LL c q q 0) (vfield q f) i j k l * m0 (n g c) (LL c q q 0) (vfield q g) i j k l = ∑ l ∈ range (min (n f c 3) (n g c 3)), …
    · refine Eq.symm ((sum_guard _ _).trans ?_)
      --> ⊢ (∑ i ∈ range (min (n f c 3) (n g c 3)), ∑ k ∈ range (min (n f c 2) (n g c 2)), ∑ j ∈ range (min (n f c 1) (n g c 1)), ∑ i_1 ∈ range (min (n f c 0) (n g c 0)), (if f = 0 then vX0_0 i k j i_1 else vX0_1 (f - 1) i k j i_1) * if g = 0 then vX0_0 i k j i_1 else vX0_1 (g - 1) i k j i_1) = …
      iterate 4 refine sum_congr rfl fun _ _ => ?_
      --> x✝⁶ : x✝⁷ ∈ range (min (n f c 3) (n g c 3));  x✝⁴ : x✝⁵ ∈ range (min (n f c 2) (n g c 2))
      --> x✝² : x✝³ ∈ range (min (n f c 1) (n g c 1));  x✝ : x✝¹ ∈ range (min (n f c 0) (n g c 0))
      --> ⊢ ((if f = 0 then vX0_0 x✝⁷ x✝⁵ x✝³ x✝¹ else vX0_1 (f - 1) x✝⁷ x✝⁵ x✝³ x✝¹) * if g = 0 then vX0_0 x✝⁷ x✝⁵ x✝³ x✝¹ else vX0_1 (g - 1) x✝⁷ x✝⁵ x✝³ x✝¹) = m0 (n f c) (LL c q q 0) (vfield q f) x✝¹ x✝³ x✝⁵ x✝⁷ * m0 (n g c) (LL c q q 0) (vfield q g) x✝¹ x✝³ x✝⁵ x✝⁷
      exact congrArg₂ (· * ·) (eX f _ _ _ _) (eX g _ _ _ _)
  have hcross : ∀ q, vcross q = 0 → ∀ f < m, ∀ g < m, ∃ x, HI (fun w => ex jac w * (FF c vfield q f w * FF c vfield 8 g w)) x ∧ |x - value c q f g| ≤ tolerance := by
    intro q; rw [qcross]; clear * -
    --> q : ℕ  ⊢ (long)
    name_tables
    --> vL : ℕ → ℕ → ℕ → ℝ;  qL : vL = fun d k i => trim (cauchy c d q 8 0 k i) 0 c d
    --> vX_0 : ℕ → ℕ → ℕ → ℕ → ℝ;  qX_0 : vX_0 = fun i j k l => trim (vfield q 0 i j k l) 0 c 4
    --> vX_1 : ℕ → ℕ → ℕ → ℕ → ℕ → ℝ;  qX_1 : vX_1 = fun f i j k l => trim (vfield q (f + 1) i j k l) 0 c 4
    --> vX : ℕ → ℕ → ℕ → ℕ → ℕ → ℝ
    --> qX : vX = fun f i j k l => if f = 0 then vX_0 i j k l else vX_1 (f - 1) i j k l
    --> vX3top_0 : ℕ → ℕ → ℕ → ℕ
    --> qX3top_0 : vX3top_0 = fun i j k => have guess := min (n 0 c 3) (reach q 0 c 3 i j k); if (∑ t ∈ range (n 0 c 3 - guess), if vX_0 i j k (guess + t) = 0 then 0 else 1) = 0 then guess else n 0 c 3
    --> vX3top_1 : ℕ → ℕ → ℕ → ℕ → ℕ
    --> qX3top_1 : vX3top_1 = fun f i j k => have guess := min (n (f + 1) c 3) (reach q (f + 1) c 3 i j k); if (∑ t ∈ range (n (f + 1) c 3 - guess), if vX_1 f i j k (guess + t) = 0 then 0 else 1) = 0 then guess else n (f + 1) c 3
    --> vX3_0 : ℕ → ℕ → ℕ → ℕ → ℝ
    --> qX3_0 : vX3_0 = fun i j k l => trim (∑ t ∈ range (vX3top_0 i j k - l), vL 3 l (l + t) * vX_0 i j k (l + t)) 0 c 4
    --> vX3_1 : ℕ → ℕ → ℕ → ℕ → ℕ → ℝ
    --> qX3_1 : vX3_1 = fun f i j k l => trim (∑ t ∈ range (vX3top_1 f i j k - l), vL 3 l (l + t) * vX_1 f i j k (l + t)) 0 c 4
    --> vX3 : ℕ → ℕ → ℕ → ℕ → ℕ → ℝ
    --> qX3 : vX3 = fun f i j k l => if f = 0 then vX3_0 i j k l else vX3_1 (f - 1) i j k l
    --> vX2top_0 : ℕ → ℕ → ℕ → ℕ
    --> qX2top_0 : vX2top_0 = fun i j l => have guess := min (n 0 c 2) (reach q 0 c 2 i j l); if (∑ t ∈ range (n 0 c 2 - guess), if vX3_0 i j (guess + t) l = 0 then 0 else 1) = 0 then guess else n 0 c 2
    --> vX2top_1 : ℕ → ℕ → ℕ → ℕ → ℕ
    --> qX2top_1 : vX2top_1 = fun f i j l => have guess := min (n (f + 1) c 2) (reach q (f + 1) c 2 i j l); if (∑ t ∈ range (n (f + 1) c 2 - guess), if vX3_1 f i j (guess + t) l = 0 then 0 else 1) = 0 then guess else n (f + 1) c 2
    --> vX2_0 : ℕ → ℕ → ℕ → ℕ → ℝ
    --> qX2_0 : vX2_0 = fun i j l k => trim (∑ t ∈ range (vX2top_0 i j l - k), vL 2 k (k + t) * vX3_0 i j (k + t) l) 0 c 4
    --> vX2_1 : ℕ → ℕ → ℕ → ℕ → ℕ → ℝ
    --> qX2_1 : vX2_1 = fun f i j l k => trim (∑ t ∈ range (vX2top_1 f i j l - k), vL 2 k (k + t) * vX3_1 f i j (k + t) l) 0 c 4
    --> vX2 : ℕ → ℕ → ℕ → ℕ → ℕ → ℝ
    --> qX2 : vX2 = fun f i j k l => if f = 0 then vX2_0 i j l k else vX2_1 (f - 1) i j l k
    --> vX1top_0 : ℕ → ℕ → ℕ → ℕ
    --> qX1top_0 : vX1top_0 = fun i l k => have guess := min (n 0 c 1) (reach q 0 c 1 i k l); if (∑ t ∈ range (n 0 c 1 - guess), if vX2_0 i (guess + t) l k = 0 then 0 else 1) = 0 then guess else n 0 c 1
    --> vX1top_1 : ℕ → ℕ → ℕ → ℕ → ℕ
    --> qX1top_1 : vX1top_1 = fun f i l k => have guess := min (n (f + 1) c 1) (reach q (f + 1) c 1 i k l); if (∑ t ∈ range (n (f + 1) c 1 - guess), if vX2_1 f i (guess + t) l k = 0 then 0 else 1) = 0 then guess else n (f + 1) c 1
    --> vX1_0 : ℕ → ℕ → ℕ → ℕ → ℝ
    --> qX1_0 : vX1_0 = fun i l k j => trim (∑ t ∈ range (vX1top_0 i l k - j), vL 1 j (j + t) * vX2_0 i (j + t) l k) 0 c 4
    --> vX1_1 : ℕ → ℕ → ℕ → ℕ → ℕ → ℝ
    --> qX1_1 : vX1_1 = fun f i l k j => trim (∑ t ∈ range (vX1top_1 f i l k - j), vL 1 j (j + t) * vX2_1 f i (j + t) l k) 0 c 4
    --> vX1 : ℕ → ℕ → ℕ → ℕ → ℕ → ℝ
    --> qX1 : vX1 = fun f i j k l => if f = 0 then vX1_0 i l k j else vX1_1 (f - 1) i l k j
    --> vX0top_0 : ℕ → ℕ → ℕ → ℕ
    --> qX0top_0 : vX0top_0 = fun l k j => have guess := min (n 0 c 0) (reach q 0 c 0 j k l); if (∑ t ∈ range (n 0 c 0 - guess), if vX1_0 (guess + t) l k j = 0 then 0 else 1) = 0 then guess else n 0 c 0
    --> vX0top_1 : ℕ → ℕ → ℕ → ℕ → ℕ
    --> qX0top_1 : vX0top_1 = fun f l k j => have guess := min (n (f + 1) c 0) (reach q (f + 1) c 0 j k l); if (∑ t ∈ range (n (f + 1) c 0 - guess), if vX1_1 f (guess + t) l k j = 0 then 0 else 1) = 0 then guess else n (f + 1) c 0
    --> vX0_0 : ℕ → ℕ → ℕ → ℕ → ℝ
    --> qX0_0 : vX0_0 = fun l k j i => trim (∑ t ∈ range (vX0top_0 l k j - i), vL 0 i (i + t) * vX1_0 (i + t) l k j) 0 c 4
    --> vX0_1 : ℕ → ℕ → ℕ → ℕ → ℕ → ℝ
    --> qX0_1 : vX0_1 = fun f l k j i => trim (∑ t ∈ range (vX0top_1 f l k j - i), vL 0 i (i + t) * vX1_1 f (i + t) l k j) 0 c 4
    --> vX0 : ℕ → ℕ → ℕ → ℕ → ℕ → ℝ
    --> qX0 : vX0 = fun f i j k l => if f = 0 then vX0_0 l k j i else vX0_1 (f - 1) l k j i
    --> vM : ℕ → ℕ → ℕ → ℝ;  qM : vM = fun d k i => trim (cauchy c d 8 q 0 k i) 0 c d
    --> vY_0 : ℕ → ℕ → ℕ → ℕ → ℝ;  qY_0 : vY_0 = fun i j k l => trim (vfield 8 0 i j k l) 0 c 4
    --> vY_1 : ℕ → ℕ → ℕ → ℕ → ℕ → ℝ;  qY_1 : vY_1 = fun f i j k l => trim (vfield 8 (f + 1) i j k l) 0 c 4
    --> vY : ℕ → ℕ → ℕ → ℕ → ℕ → ℝ
    --> qY : vY = fun f i j k l => if f = 0 then vY_0 i j k l else vY_1 (f - 1) i j k l
    --> vY3top_0 : ℕ → ℕ → ℕ → ℕ
    --> qY3top_0 : vY3top_0 = fun i j k => have guess := min (n 0 c 3) (reach 8 0 c 3 i j k); if (∑ t ∈ range (n 0 c 3 - guess), if vY_0 i j k (guess + t) = 0 then 0 else 1) = 0 then guess else n 0 c 3
    --> vY3top_1 : ℕ → ℕ → ℕ → ℕ → ℕ
    --> qY3top_1 : vY3top_1 = fun f i j k => have guess := min (n (f + 1) c 3) (reach 8 (f + 1) c 3 i j k); if (∑ t ∈ range (n (f + 1) c 3 - guess), if vY_1 f i j k (guess + t) = 0 then 0 else 1) = 0 then guess else n (f + 1) c 3
    --> vY3_0 : ℕ → ℕ → ℕ → ℕ → ℝ
    --> qY3_0 : vY3_0 = fun i j k l => trim (∑ t ∈ range (vY3top_0 i j k - l), vM 3 l (l + t) * vY_0 i j k (l + t)) 0 c 4
    --> vY3_1 : ℕ → ℕ → ℕ → ℕ → ℕ → ℝ
    --> qY3_1 : vY3_1 = fun f i j k l => trim (∑ t ∈ range (vY3top_1 f i j k - l), vM 3 l (l + t) * vY_1 f i j k (l + t)) 0 c 4
    --> vY3 : ℕ → ℕ → ℕ → ℕ → ℕ → ℝ
    --> qY3 : vY3 = fun f i j k l => if f = 0 then vY3_0 i j k l else vY3_1 (f - 1) i j k l
    --> vY2top_0 : ℕ → ℕ → ℕ → ℕ
    --> qY2top_0 : vY2top_0 = fun i j l => have guess := min (n 0 c 2) (reach 8 0 c 2 i j l); if (∑ t ∈ range (n 0 c 2 - guess), if vY3_0 i j (guess + t) l = 0 then 0 else 1) = 0 then guess else n 0 c 2
    --> vY2top_1 : ℕ → ℕ → ℕ → ℕ → ℕ
    --> qY2top_1 : vY2top_1 = fun f i j l => have guess := min (n (f + 1) c 2) (reach 8 (f + 1) c 2 i j l); if (∑ t ∈ range (n (f + 1) c 2 - guess), if vY3_1 f i j (guess + t) l = 0 then 0 else 1) = 0 then guess else n (f + 1) c 2
    --> vY2_0 : ℕ → ℕ → ℕ → ℕ → ℝ
    --> qY2_0 : vY2_0 = fun i j l k => trim (∑ t ∈ range (vY2top_0 i j l - k), vM 2 k (k + t) * vY3_0 i j (k + t) l) 0 c 4
    --> vY2_1 : ℕ → ℕ → ℕ → ℕ → ℕ → ℝ
    --> qY2_1 : vY2_1 = fun f i j l k => trim (∑ t ∈ range (vY2top_1 f i j l - k), vM 2 k (k + t) * vY3_1 f i j (k + t) l) 0 c 4
    --> vY2 : ℕ → ℕ → ℕ → ℕ → ℕ → ℝ
    --> qY2 : vY2 = fun f i j k l => if f = 0 then vY2_0 i j l k else vY2_1 (f - 1) i j l k
    --> vY1top_0 : ℕ → ℕ → ℕ → ℕ
    --> qY1top_0 : vY1top_0 = fun i l k => have guess := min (n 0 c 1) (reach 8 0 c 1 i k l); if (∑ t ∈ range (n 0 c 1 - guess), if vY2_0 i (guess + t) l k = 0 then 0 else 1) = 0 then guess else n 0 c 1
    --> vY1top_1 : ℕ → ℕ → ℕ → ℕ → ℕ
    --> qY1top_1 : vY1top_1 = fun f i l k => have guess := min (n (f + 1) c 1) (reach 8 (f + 1) c 1 i k l); if (∑ t ∈ range (n (f + 1) c 1 - guess), if vY2_1 f i (guess + t) l k = 0 then 0 else 1) = 0 then guess else n (f + 1) c 1
    --> vY1_0 : ℕ → ℕ → ℕ → ℕ → ℝ
    --> qY1_0 : vY1_0 = fun i l k j => trim (∑ t ∈ range (vY1top_0 i l k - j), vM 1 j (j + t) * vY2_0 i (j + t) l k) 0 c 4
    --> vY1_1 : ℕ → ℕ → ℕ → ℕ → ℕ → ℝ
    --> qY1_1 : vY1_1 = fun f i l k j => trim (∑ t ∈ range (vY1top_1 f i l k - j), vM 1 j (j + t) * vY2_1 f i (j + t) l k) 0 c 4
    --> vY1 : ℕ → ℕ → ℕ → ℕ → ℕ → ℝ
    --> qY1 : vY1 = fun f i j k l => if f = 0 then vY1_0 i l k j else vY1_1 (f - 1) i l k j
    --> vY0top_0 : ℕ → ℕ → ℕ → ℕ
    --> qY0top_0 : vY0top_0 = fun l k j => have guess := min (n 0 c 0) (reach 8 0 c 0 j k l); if (∑ t ∈ range (n 0 c 0 - guess), if vY1_0 (guess + t) l k j = 0 then 0 else 1) = 0 then guess else n 0 c 0
    --> vY0top_1 : ℕ → ℕ → ℕ → ℕ → ℕ
    --> qY0top_1 : vY0top_1 = fun f l k j => have guess := min (n (f + 1) c 0) (reach 8 (f + 1) c 0 j k l); if (∑ t ∈ range (n (f + 1) c 0 - guess), if vY1_1 f (guess + t) l k j = 0 then 0 else 1) = 0 then guess else n (f + 1) c 0
    --> vY0_0 : ℕ → ℕ → ℕ → ℕ → ℝ
    --> qY0_0 : vY0_0 = fun l k j i => trim (∑ t ∈ range (vY0top_0 l k j - i), vM 0 i (i + t) * vY1_0 (i + t) l k j) 0 c 4
    --> vY0_1 : ℕ → ℕ → ℕ → ℕ → ℕ → ℝ
    --> qY0_1 : vY0_1 = fun f l k j i => trim (∑ t ∈ range (vY0top_1 f l k j - i), vM 0 i (i + t) * vY1_1 f (i + t) l k j) 0 c 4
    --> vY0 : ℕ → ℕ → ℕ → ℕ → ℕ → ℝ
    --> qY0 : vY0 = fun f i j k l => if f = 0 then vY0_0 l k j i else vY0_1 (f - 1) l k j i
    --> vpart : ℕ → ℕ → ℕ → ℝ
    --> qpart : vpart = fun f g l => if l < min (n f c 3) (n g c 3) then ∑ k ∈ range (min (n f c 2) (n g c 2)), ∑ j ∈ range (min (n f c 1) (n g c 1)), ∑ i ∈ range (min (n f c 0) (n g c 0)), (if f = 0 then vX0_0 l k j i else vX0_1 (f - 1) l k j i) * if g = 0 then vY0_0 l k j i else vY0_1 (g - 1) l k j i else 0
    --> vwhole : ℕ → ℕ → ℝ;  qwhole : vwhole = fun f g => ∑ l ∈ range (min (n f c 3) (n g c 3)), vpart f g l
    --> ⊢ ∑ f ∈ range m, ∑ g ∈ range m, wrong c q f g (vwhole f g) = 0 → …
    simp only [trim_eq] at qL qX_0 qX_1 qX3_0 qX3_1 qX2_0 qX2_1 qX1_0 qX1_1 qX0_0 qX0_1; have hX : ∀ f i j k l, vX f i j k l = vfield q f i j k l := (by clear * - qX qX_0 qX_1; subst_vars; intro f i j k l; cases f <;> rfl); clear qX_0 qX_1; have hX3 : ∀ f i j k l, vX3 f i j k l = tri (n f c 3) (reach q f c 3 i j k) (vL 3) (fun t => vX f i j k t) l := (by clear * - qX3 qX3_0 qX3_1 qX qX3top_0 qX3top_1; subst_vars; intro f i j k l; cases f <;> rfl); clear qX3_0 qX3_1 qX qX3top_0 qX3top_1; have hX2 : ∀ f i j k l, vX2 f i j k l = tri (n f c 2) (reach q f c 2 i j l) (vL 2) (fun t => vX3 f i j t l) k := (by clear * - qX2 qX2_0 qX2_1 qX3 qX2top_0 qX2top_1; subst_vars; intro f i j k l; cases f <;> rfl); clear qX2_0 qX2_1 qX3 qX2top_0 qX2top_1; have hX1 : ∀ f i j k l, vX1 f i j k l = tri (n f c 1) (reach q f c 1 i k l) (vL 1) (fun t => vX2 f i t k l) j := (by clear * - qX1 qX1_0 qX1_1 qX2 qX1top_0 qX1top_1; subst_vars; intro f i j k l; cases f <;> rfl); clear qX1_0 qX1_1 qX2 qX1top_0 qX1top_1; have hX0 : ∀ f i j k l, vX0 f i j k l = tri (n f c 0) (reach q f c 0 j k l) (vL 0) (fun t => vX1 f t j k l) i := (by clear * - qX0 qX0_0 qX0_1 qX1 qX0top_0 qX0top_1; subst_vars; intro f i j k l; cases f <;> rfl); clear qX0_0 qX0_1 qX1 qX0top_0 qX0top_1; have eX : ∀ f i j k l, vX0 f i j k l = m0 (n f c) vL (vfield q f) i j k l := (by intros; /-> qL : vL = fun d k i => cauchy c d q 8 0 k i  ⊢ vX0 f✝ i✝ j✝ k✝ l✝ = m0 (n f✝ c) vL (vfield q f✝) i✝ j✝ k✝ l✝ -/ simp only [hX3, m3, hX2, m2, hX1, m1, hX0, m0, hX, tri_eq])
    --> qL : vL = fun d k i => cauchy c d q 8 0 k i
    simp only [trim_eq] at qM qY_0 qY_1 qY3_0 qY3_1 qY2_0 qY2_1 qY1_0 qY1_1 qY0_0 qY0_1; have hY : ∀ f i j k l, vY f i j k l = vfield 8 f i j k l := (by clear * - qY qY_0 qY_1; subst_vars; intro f i j k l; cases f <;> rfl); clear qY_0 qY_1; have hY3 : ∀ f i j k l, vY3 f i j k l = tri (n f c 3) (reach 8 f c 3 i j k) (vM 3) (fun t => vY f i j k t) l := (by clear * - qY3 qY3_0 qY3_1 qY qY3top_0 qY3top_1; subst_vars; intro f i j k l; cases f <;> rfl); clear qY3_0 qY3_1 qY qY3top_0 qY3top_1; have hY2 : ∀ f i j k l, vY2 f i j k l = tri (n f c 2) (reach 8 f c 2 i j l) (vM 2) (fun t => vY3 f i j t l) k := (by clear * - qY2 qY2_0 qY2_1 qY3 qY2top_0 qY2top_1; subst_vars; intro f i j k l; cases f <;> rfl); clear qY2_0 qY2_1 qY3 qY2top_0 qY2top_1; have hY1 : ∀ f i j k l, vY1 f i j k l = tri (n f c 1) (reach 8 f c 1 i k l) (vM 1) (fun t => vY2 f i t k l) j := (by clear * - qY1 qY1_0 qY1_1 qY2 qY1top_0 qY1top_1; subst_vars; intro f i j k l; cases f <;> rfl); clear qY1_0 qY1_1 qY2 qY1top_0 qY1top_1; have hY0 : ∀ f i j k l, vY0 f i j k l = tri (n f c 0) (reach 8 f c 0 j k l) (vM 0) (fun t => vY1 f t j k l) i := (by clear * - qY0 qY0_0 qY0_1 qY1 qY0top_0 qY0top_1; subst_vars; intro f i j k l; cases f <;> rfl); clear qY0_0 qY0_1 qY1 qY0top_0 qY0top_1; have eY : ∀ f i j k l, vY0 f i j k l = m0 (n f c) vM (vfield 8 f) i j k l := (by intros; /-> qM : vM = fun d k i => cauchy c d 8 q 0 k i  ⊢ vY0 f✝ i✝ j✝ k✝ l✝ = m0 (n f✝ c) vM (vfield 8 f✝) i✝ j✝ k✝ l✝ -/ simp only [hY3, m3, hY2, m2, hY1, m1, hY0, m0, hY, tri_eq])
    --> qM : vM = fun d k i => cauchy c d 8 q 0 k i
    subst_vars
    --> hX3 : ∀ (f i j k l : ℕ), vX3 f i j k l = tri (n f c 3) (reach q f c 3 i j k) ((fun d k i => cauchy c d q 8 0 k i) 3) (fun t => vX f i j k t) l
    --> hX2 : ∀ (f i j k l : ℕ), vX2 f i j k l = tri (n f c 2) (reach q f c 2 i j l) ((fun d k i => cauchy c d q 8 0 k i) 2) (fun t => vX3 f i j t l) k
    --> hX1 : ∀ (f i j k l : ℕ), vX1 f i j k l = tri (n f c 1) (reach q f c 1 i k l) ((fun d k i => cauchy c d q 8 0 k i) 1) (fun t => vX2 f i t k l) j
    --> hX0 : ∀ (f i j k l : ℕ), (fun f i j k l => if f = 0 then vX0_0 l k j i else vX0_1 (f - 1) l k j i) f i j k l = tri (n f c 0) (reach q f c 0 j k l) ((fun d k i => cauchy c d q 8 0 k i) 0) (fun t => vX1 f t j k l) i
    --> eX : ∀ (f i j k l : ℕ), (fun f i j k l => if f = 0 then vX0_0 l k j i else vX0_1 (f - 1) l k j i) f i j k l = m0 (n f c) (fun d k i => cauchy c d q 8 0 k i) (vfield q f) i j k l
    --> hY3 : ∀ (f i j k l : ℕ), vY3 f i j k l = tri (n f c 3) (reach 8 f c 3 i j k) ((fun d k i => cauchy c d 8 q 0 k i) 3) (fun t => vY f i j k t) l
    --> hY2 : ∀ (f i j k l : ℕ), vY2 f i j k l = tri (n f c 2) (reach 8 f c 2 i j l) ((fun d k i => cauchy c d 8 q 0 k i) 2) (fun t => vY3 f i j t l) k
    --> hY1 : ∀ (f i j k l : ℕ), vY1 f i j k l = tri (n f c 1) (reach 8 f c 1 i k l) ((fun d k i => cauchy c d 8 q 0 k i) 1) (fun t => vY2 f i t k l) j
    --> hY0 : ∀ (f i j k l : ℕ), (fun f i j k l => if f = 0 then vY0_0 l k j i else vY0_1 (f - 1) l k j i) f i j k l = tri (n f c 0) (reach 8 f c 0 j k l) ((fun d k i => cauchy c d 8 q 0 k i) 0) (fun t => vY1 f t j k l) i
    --> eY : ∀ (f i j k l : ℕ), (fun f i j k l => if f = 0 then vY0_0 l k j i else vY0_1 (f - 1) l k j i) f i j k l = m0 (n f c) (fun d k i => cauchy c d 8 q 0 k i) (vfield 8 f) i j k l
    --> ⊢ ∑ f ∈ range m, ∑ g ∈ range m, wrong c q f g ((fun f g => ∑ l ∈ range (min (n f c 3) (n g c 3)), (fun f g l => if l < min (n f c 3) (n g c 3) then ∑ k ∈ range (min (n f c 2) (n g c 2)), ∑ j ∈ range (min (n f c 1) (n g c 1)), ∑ i ∈ range (min (n f c 0) (n g c 0)), (if f = 0 then vX0_0 l k j i else vX0_1 (f - 1) l k j i) * if g = 0 then vY0_0 l k j i else vY0_1 (g - 1) l k j i else 0) f g l) f g) = 0 → …
    refine fun h f hf g hg => ⟨_, (full_HI c q (q := 8) (by decide) _ _ _ _).congr (fun _ => rfl) (Eq.symm ((sum_guard _ _).trans ?_)), right_of h hf hg⟩
    --> h : ∑ f ∈ range m, ∑ g ∈ range m, wrong c q f g ((fun f g => ∑ l ∈ range (min (n f c 3) (n g c 3)), (fun f g l => if l < min (n f c 3) (n g c 3) then ∑ k ∈ range (min (n f c 2) (n g c 2)), ∑ j ∈ range (min (n f c 1) (n g c 1)), ∑ i ∈ range (min (n f c 0) (n g c 0)), (if f = 0 then vX0_0 l k j i else vX0_1 (f - 1) l k j i) * if g = 0 then vY0_0 l k j i else vY0_1 (g - 1) l k j i else 0) f g l) f g) = 0
    --> f : ℕ;  hf : f < m;  g : ℕ;  hg : g < m  ⊢ (long)
    iterate 4 refine sum_congr rfl fun _ _ => ?_
    --> x✝⁶ : x✝⁷ ∈ range (min (n f c 3) (n g c 3));  x✝⁴ : x✝⁵ ∈ range (min (n f c 2) (n g c 2))
    --> x✝² : x✝³ ∈ range (min (n f c 1) (n g c 1));  x✝ : x✝¹ ∈ range (min (n f c 0) (n g c 0))
    --> ⊢ ((if f = 0 then vX0_0 x✝⁷ x✝⁵ x✝³ x✝¹ else vX0_1 (f - 1) x✝⁷ x✝⁵ x✝³ x✝¹) * if g = 0 then vY0_0 x✝⁷ x✝⁵ x✝³ x✝¹ else vY0_1 (g - 1) x✝⁷ x✝⁵ x✝³ x✝¹) = m0 (n f c) (LL c q 8 0) (vfield q f) x✝¹ x✝³ x✝⁵ x✝⁷ * m0 (n g c) (LL c 8 q 0) (vfield 8 g) x✝¹ x✝³ x✝⁵ x✝⁷
    exact congrArg₂ (· * ·) (eX f _ _ _ _) (eY g _ _ _ _)
  have hplain : c % 3 ≠ 0 → ∀ u < 2, vplain u = 0 → ∀ f < m, ∀ g < m, ∃ x,
      HI (fun w => ex jac w * (wt c u w * (FF c vfield (8 + u) f w * FF c vfield (8 + u) g w))) x ∧ |x - value c (10 + u) f g| ≤ tolerance := by
    intro hc u hu; rw [qplain]; clear * - hc hu
    --> hc : c % 3 ≠ 0;  u : ℕ;  hu : u < 2  ⊢ (long)
    name_tables
    --> vL : ℕ → ℕ → ℕ → ℝ;  qL : vL = fun d k i => trim (cauchy c d (8 + u) (8 + u) (2 * ↑u - 1) k i) 1 c d
    --> vX_0 : ℕ → ℕ → ℕ → ℕ → ℝ;  qX_0 : vX_0 = fun i j k l => trim (vfield (8 + u) 0 i j k l) 1 c 4
    --> vX_1 : ℕ → ℕ → ℕ → ℕ → ℕ → ℝ
    --> qX_1 : vX_1 = fun f i j k l => trim (vfield (8 + u) (f + 1) i j k l) 1 c 4
    --> vX : ℕ → ℕ → ℕ → ℕ → ℕ → ℝ
    --> qX : vX = fun f i j k l => if f = 0 then vX_0 i j k l else vX_1 (f - 1) i j k l
    --> vX3top_0 : ℕ → ℕ → ℕ → ℕ
    --> qX3top_0 : vX3top_0 = fun i j k => have guess := min (n 0 c 3) (reach (8 + u) 0 c 3 i j k); if (∑ t ∈ range (n 0 c 3 - guess), if vX_0 i j k (guess + t) = 0 then 0 else 1) = 0 then guess else n 0 c 3
    --> vX3top_1 : ℕ → ℕ → ℕ → ℕ → ℕ
    --> qX3top_1 : vX3top_1 = fun f i j k => have guess := min (n (f + 1) c 3) (reach (8 + u) (f + 1) c 3 i j k); if (∑ t ∈ range (n (f + 1) c 3 - guess), if vX_1 f i j k (guess + t) = 0 then 0 else 1) = 0 then guess else n (f + 1) c 3
    --> vX3_0 : ℕ → ℕ → ℕ → ℕ → ℝ
    --> qX3_0 : vX3_0 = fun i j k l => trim (∑ t ∈ range (vX3top_0 i j k - l), vL 3 l (l + t) * vX_0 i j k (l + t)) 1 c 4
    --> vX3_1 : ℕ → ℕ → ℕ → ℕ → ℕ → ℝ
    --> qX3_1 : vX3_1 = fun f i j k l => trim (∑ t ∈ range (vX3top_1 f i j k - l), vL 3 l (l + t) * vX_1 f i j k (l + t)) 1 c 4
    --> vX3 : ℕ → ℕ → ℕ → ℕ → ℕ → ℝ
    --> qX3 : vX3 = fun f i j k l => if f = 0 then vX3_0 i j k l else vX3_1 (f - 1) i j k l
    --> vX2top_0 : ℕ → ℕ → ℕ → ℕ
    --> qX2top_0 : vX2top_0 = fun i j l => have guess := min (n 0 c 2) (reach (8 + u) 0 c 2 i j l); if (∑ t ∈ range (n 0 c 2 - guess), if vX3_0 i j (guess + t) l = 0 then 0 else 1) = 0 then guess else n 0 c 2
    --> vX2top_1 : ℕ → ℕ → ℕ → ℕ → ℕ
    --> qX2top_1 : vX2top_1 = fun f i j l => have guess := min (n (f + 1) c 2) (reach (8 + u) (f + 1) c 2 i j l); if (∑ t ∈ range (n (f + 1) c 2 - guess), if vX3_1 f i j (guess + t) l = 0 then 0 else 1) = 0 then guess else n (f + 1) c 2
    --> vX2_0 : ℕ → ℕ → ℕ → ℕ → ℝ
    --> qX2_0 : vX2_0 = fun i j l k => trim (∑ t ∈ range (vX2top_0 i j l - k), vL 2 k (k + t) * vX3_0 i j (k + t) l) 1 c 4
    --> vX2_1 : ℕ → ℕ → ℕ → ℕ → ℕ → ℝ
    --> qX2_1 : vX2_1 = fun f i j l k => trim (∑ t ∈ range (vX2top_1 f i j l - k), vL 2 k (k + t) * vX3_1 f i j (k + t) l) 1 c 4
    --> vX2 : ℕ → ℕ → ℕ → ℕ → ℕ → ℝ
    --> qX2 : vX2 = fun f i j k l => if f = 0 then vX2_0 i j l k else vX2_1 (f - 1) i j l k
    --> vX1top_0 : ℕ → ℕ → ℕ → ℕ
    --> qX1top_0 : vX1top_0 = fun i l k => have guess := min (n 0 c 1) (reach (8 + u) 0 c 1 i k l); if (∑ t ∈ range (n 0 c 1 - guess), if vX2_0 i (guess + t) l k = 0 then 0 else 1) = 0 then guess else n 0 c 1
    --> vX1top_1 : ℕ → ℕ → ℕ → ℕ → ℕ
    --> qX1top_1 : vX1top_1 = fun f i l k => have guess := min (n (f + 1) c 1) (reach (8 + u) (f + 1) c 1 i k l); if (∑ t ∈ range (n (f + 1) c 1 - guess), if vX2_1 f i (guess + t) l k = 0 then 0 else 1) = 0 then guess else n (f + 1) c 1
    --> vX1_0 : ℕ → ℕ → ℕ → ℕ → ℝ
    --> qX1_0 : vX1_0 = fun i l k j => trim (∑ t ∈ range (vX1top_0 i l k - j), vL 1 j (j + t) * vX2_0 i (j + t) l k) 1 c 4
    --> vX1_1 : ℕ → ℕ → ℕ → ℕ → ℕ → ℝ
    --> qX1_1 : vX1_1 = fun f i l k j => trim (∑ t ∈ range (vX1top_1 f i l k - j), vL 1 j (j + t) * vX2_1 f i (j + t) l k) 1 c 4
    --> vX1 : ℕ → ℕ → ℕ → ℕ → ℕ → ℝ
    --> qX1 : vX1 = fun f i j k l => if f = 0 then vX1_0 i l k j else vX1_1 (f - 1) i l k j;  vM : ℕ → ℕ → ℝ
    --> qM : vM = fun i p => ∑ e ∈ range (terms c), ∑ v ∈ range (u + 1), weight c u e v * moment c u 0 i p e v
    --> vpart : ℕ → ℕ → ℕ → ℝ
    --> qpart : vpart = fun f g i => if i < n f c 0 then ∑ p ∈ range (min (i + 1) (n g c 0)), (if p = i then 1 / 2 else 1) * (vM i p * ∑ l ∈ range (min (n f c 3) (n g c 3)), ∑ k ∈ range (min (n f c 2) (n g c 2)), ∑ j ∈ range (min (n f c 1) (n g c 1)), (if f = 0 then vX1_0 i l k j else vX1_1 (f - 1) i l k j) * if g = 0 then vX1_0 p l k j else vX1_1 (g - 1) p l k j) else 0
    --> vwhole : ℕ → ℕ → ℝ;  qwhole : vwhole = fun f g => ∑ i ∈ range (n f c 0), vpart f g i
    --> ⊢ ∑ f ∈ range m, ∑ g ∈ range m, wrong c (10 + u) f g (vwhole f g + vwhole g f) = 0 → …
    simp only [trim_eq] at qL qX_0 qX_1 qX3_0 qX3_1 qX2_0 qX2_1 qX1_0 qX1_1; have hX : ∀ f i j k l, vX f i j k l = vfield (8 + u) f i j k l := (by clear * - qX qX_0 qX_1; subst_vars; intro f i j k l; cases f <;> rfl); clear qX_0 qX_1; have hX3 : ∀ f i j k l, vX3 f i j k l = tri (n f c 3) (reach (8 + u) f c 3 i j k) (vL 3) (fun t => vX f i j k t) l := (by clear * - qX3 qX3_0 qX3_1 qX qX3top_0 qX3top_1; subst_vars; intro f i j k l; cases f <;> rfl); clear qX3_0 qX3_1 qX qX3top_0 qX3top_1; have hX2 : ∀ f i j k l, vX2 f i j k l = tri (n f c 2) (reach (8 + u) f c 2 i j l) (vL 2) (fun t => vX3 f i j t l) k := (by clear * - qX2 qX2_0 qX2_1 qX3 qX2top_0 qX2top_1; subst_vars; intro f i j k l; cases f <;> rfl); clear qX2_0 qX2_1 qX3 qX2top_0 qX2top_1; have hX1 : ∀ f i j k l, vX1 f i j k l = tri (n f c 1) (reach (8 + u) f c 1 i k l) (vL 1) (fun t => vX2 f i t k l) j := (by clear * - qX1 qX1_0 qX1_1 qX2 qX1top_0 qX1top_1; subst_vars; intro f i j k l; cases f <;> rfl); clear qX1_0 qX1_1 qX2 qX1top_0 qX1top_1; have eX : ∀ f i j k l, vX1 f i j k l = m1 (n f c) vL (vfield (8 + u) f) i j k l := (by intros; /-> qL : vL = fun d k i => cauchy c d (8 + u) (8 + u) (2 * ↑u - 1) k i  ⊢ vX1 f✝ i✝ j✝ k✝ l✝ = m1 (n f✝ c) vL (vfield (8 + u) f✝) i✝ j✝ k✝ l✝ -/ simp only [hX3, m3, hX2, m2, hX1, m1, hX, tri_eq])
    --> qL : vL = fun d k i => cauchy c d (8 + u) (8 + u) (2 * ↑u - 1) k i
    have e : ∀ f g, vwhole f g = plainSum c u (n f c) (n g c) (vfield (8 + u) f) (vfield (8 + u) g) := fun f g => by
      --> f g : ℕ  ⊢ vwhole f g = plainSum c u (n f c) (n g c) (vfield (8 + u) f) (vfield (8 + u) g)
      subst_vars
      --> hX3 : ∀ (f i j k l : ℕ), vX3 f i j k l = tri (n f c 3) (reach (8 + u) f c 3 i j k) ((fun d k i => cauchy c d (8 + u) (8 + u) (2 * ↑u - 1) k i) 3) (fun t => vX f i j k t) l
      --> hX2 : ∀ (f i j k l : ℕ), vX2 f i j k l = tri (n f c 2) (reach (8 + u) f c 2 i j l) ((fun d k i => cauchy c d (8 + u) (8 + u) (2 * ↑u - 1) k i) 2) (fun t => vX3 f i j t l) k
      --> hX1 : ∀ (f i j k l : ℕ), (fun f i j k l => if f = 0 then vX1_0 i l k j else vX1_1 (f - 1) i l k j) f i j k l = tri (n f c 1) (reach (8 + u) f c 1 i k l) ((fun d k i => cauchy c d (8 + u) (8 + u) (2 * ↑u - 1) k i) 1) (fun t => vX2 f i t k l) j
      --> eX : ∀ (f i j k l : ℕ), (fun f i j k l => if f = 0 then vX1_0 i l k j else vX1_1 (f - 1) i l k j) f i j k l = m1 (n f c) (fun d k i => cauchy c d (8 + u) (8 + u) (2 * ↑u - 1) k i) (vfield (8 + u) f) i j k l
      --> ⊢ (long)
      refine (sum_guard _ _).trans (sum_congr rfl fun i _ => sum_congr rfl fun p _ => congrArg _ (congrArg (HMul.hMul _) ?_))
      --> i : ℕ;  x✝¹ : i ∈ range (n f c 0);  p : ℕ;  x✝ : p ∈ range (min (i + 1) (n g c 0))  ⊢ (long)
      iterate 3 refine sum_congr rfl fun _ _ => ?_
      --> x✝⁴ : x✝⁵ ∈ range (min (n f c 3) (n g c 3));  x✝² : x✝³ ∈ range (min (n f c 2) (n g c 2))
      --> x✝ : x✝¹ ∈ range (min (n f c 1) (n g c 1))
      --> ⊢ ((if f = 0 then vX1_0 i x✝⁵ x✝³ x✝¹ else vX1_1 (f - 1) i x✝⁵ x✝³ x✝¹) * if g = 0 then vX1_0 p x✝⁵ x✝³ x✝¹ else vX1_1 (g - 1) p x✝⁵ x✝³ x✝¹) = m1 (n f c) (LL c (8 + u) (8 + u) (2 * ↑u - 1)) (vfield (8 + u) f) i x✝¹ x✝³ x✝⁵ * m1 (n g c) (LL c (8 + u) (8 + u) (2 * ↑u - 1)) (vfield (8 + u) g) p x✝¹ x✝³ x✝⁵
      exact congrArg₂ (· * ·) (eX f _ _ _ _) (eX g _ _ _ _)
    exact fun h f hf g hg => ⟨_, (plain_HI hc hu _ _ _ _).congr (fun _ => rfl) (by rw [e, e]), right_of h hf hg⟩
  have hcoupled : c % 3 = 0 → ∀ u < 2, vcoupled u = 0 → ∀ f < m, ∀ g < m, ∃ x,
      HI (fun w => ex jac w * (wt c u w * (FF c vfield (8 + u) f w * FF c vfield (8 + u) g w))) x ∧ |x - value c (10 + u) f g| ≤ tolerance := by
    intro hc u hu; rw [qcoupled]; clear * - hc hu
    --> hc : c % 3 = 0;  u : ℕ;  hu : u < 2  ⊢ (long)
    name_tables
    --> vL : ℕ → ℕ → ℕ → ℝ;  qL : vL = fun d k i => trim (cauchy c d (8 + u) (8 + u) (2 * ↑u - 1) k i) 1 c d
    --> vX_0 : ℕ → ℕ → ℕ → ℕ → ℝ;  qX_0 : vX_0 = fun i j k l => trim (vfield (8 + u) 0 i j k l) 1 c 4
    --> vX_1 : ℕ → ℕ → ℕ → ℕ → ℕ → ℝ
    --> qX_1 : vX_1 = fun f i j k l => trim (vfield (8 + u) (f + 1) i j k l) 1 c 4
    --> vX : ℕ → ℕ → ℕ → ℕ → ℕ → ℝ
    --> qX : vX = fun f i j k l => if f = 0 then vX_0 i j k l else vX_1 (f - 1) i j k l
    --> vX3top_0 : ℕ → ℕ → ℕ → ℕ
    --> qX3top_0 : vX3top_0 = fun i j k => have guess := min (n 0 c 3) (reach (8 + u) 0 c 3 i j k); if (∑ t ∈ range (n 0 c 3 - guess), if vX_0 i j k (guess + t) = 0 then 0 else 1) = 0 then guess else n 0 c 3
    --> vX3top_1 : ℕ → ℕ → ℕ → ℕ → ℕ
    --> qX3top_1 : vX3top_1 = fun f i j k => have guess := min (n (f + 1) c 3) (reach (8 + u) (f + 1) c 3 i j k); if (∑ t ∈ range (n (f + 1) c 3 - guess), if vX_1 f i j k (guess + t) = 0 then 0 else 1) = 0 then guess else n (f + 1) c 3
    --> vX3_0 : ℕ → ℕ → ℕ → ℕ → ℝ
    --> qX3_0 : vX3_0 = fun i j k l => trim (∑ t ∈ range (vX3top_0 i j k - l), vL 3 l (l + t) * vX_0 i j k (l + t)) 1 c 4
    --> vX3_1 : ℕ → ℕ → ℕ → ℕ → ℕ → ℝ
    --> qX3_1 : vX3_1 = fun f i j k l => trim (∑ t ∈ range (vX3top_1 f i j k - l), vL 3 l (l + t) * vX_1 f i j k (l + t)) 1 c 4
    --> vX3 : ℕ → ℕ → ℕ → ℕ → ℕ → ℝ
    --> qX3 : vX3 = fun f i j k l => if f = 0 then vX3_0 i j k l else vX3_1 (f - 1) i j k l
    --> vX2top_0 : ℕ → ℕ → ℕ → ℕ
    --> qX2top_0 : vX2top_0 = fun i j l => have guess := min (n 0 c 2) (reach (8 + u) 0 c 2 i j l); if (∑ t ∈ range (n 0 c 2 - guess), if vX3_0 i j (guess + t) l = 0 then 0 else 1) = 0 then guess else n 0 c 2
    --> vX2top_1 : ℕ → ℕ → ℕ → ℕ → ℕ
    --> qX2top_1 : vX2top_1 = fun f i j l => have guess := min (n (f + 1) c 2) (reach (8 + u) (f + 1) c 2 i j l); if (∑ t ∈ range (n (f + 1) c 2 - guess), if vX3_1 f i j (guess + t) l = 0 then 0 else 1) = 0 then guess else n (f + 1) c 2
    --> vX2_0 : ℕ → ℕ → ℕ → ℕ → ℝ
    --> qX2_0 : vX2_0 = fun i j l k => trim (∑ t ∈ range (vX2top_0 i j l - k), vL 2 k (k + t) * vX3_0 i j (k + t) l) 1 c 4
    --> vX2_1 : ℕ → ℕ → ℕ → ℕ → ℕ → ℝ
    --> qX2_1 : vX2_1 = fun f i j l k => trim (∑ t ∈ range (vX2top_1 f i j l - k), vL 2 k (k + t) * vX3_1 f i j (k + t) l) 1 c 4
    --> vX2 : ℕ → ℕ → ℕ → ℕ → ℕ → ℝ
    --> qX2 : vX2 = fun f i j k l => if f = 0 then vX2_0 i j l k else vX2_1 (f - 1) i j l k
    --> vU : ℕ → ℕ → ℕ → ℕ → ℝ;  qU : vU = fun i p e v => weight c u e v * moment c u 0 i p e v
    --> vV : ℕ → ℕ → ℕ → ℕ → ℝ;  qV : vV = fun j r e v => moment c u 1 j r e v;  vM : ℕ → ℕ → ℕ → ℕ → ℝ
    --> qM : vM = fun i p j r => if p ≤ i then ∑ e ∈ range (terms c), ∑ v ∈ range (u + 1), vU i p e v * vV j r e v else 0
    --> vpart : ℕ → ℕ → ℕ → ℝ
    --> qpart : vpart = fun f g i => if i < n f c 0 then ∑ p ∈ range (min (i + 1) (n g c 0)), (if p = i then 1 / 2 else 1) * ∑ j ∈ range (n f c 1), ∑ r ∈ range (n g c 1), vM i p j r * ∑ l ∈ range (min (n f c 3) (n g c 3)), ∑ k ∈ range (min (n f c 2) (n g c 2)), (if f = 0 then vX2_0 i j l k else vX2_1 (f - 1) i j l k) * if g = 0 then vX2_0 p r l k else vX2_1 (g - 1) p r l k else 0
    --> vwhole : ℕ → ℕ → ℝ;  qwhole : vwhole = fun f g => ∑ i ∈ range (n f c 0), vpart f g i
    --> ⊢ ∑ f ∈ range m, ∑ g ∈ range m, wrong c (10 + u) f g (vwhole f g + vwhole g f) = 0 → …
    simp only [trim_eq] at qL qX_0 qX_1 qX3_0 qX3_1 qX2_0 qX2_1; have hX : ∀ f i j k l, vX f i j k l = vfield (8 + u) f i j k l := (by clear * - qX qX_0 qX_1; subst_vars; intro f i j k l; cases f <;> rfl); clear qX_0 qX_1; have hX3 : ∀ f i j k l, vX3 f i j k l = tri (n f c 3) (reach (8 + u) f c 3 i j k) (vL 3) (fun t => vX f i j k t) l := (by clear * - qX3 qX3_0 qX3_1 qX qX3top_0 qX3top_1; subst_vars; intro f i j k l; cases f <;> rfl); clear qX3_0 qX3_1 qX qX3top_0 qX3top_1; have hX2 : ∀ f i j k l, vX2 f i j k l = tri (n f c 2) (reach (8 + u) f c 2 i j l) (vL 2) (fun t => vX3 f i j t l) k := (by clear * - qX2 qX2_0 qX2_1 qX3 qX2top_0 qX2top_1; subst_vars; intro f i j k l; cases f <;> rfl); clear qX2_0 qX2_1 qX3 qX2top_0 qX2top_1; have eX : ∀ f i j k l, vX2 f i j k l = m2 (n f c) vL (vfield (8 + u) f) i j k l := (by intros; /-> qL : vL = fun d k i => cauchy c d (8 + u) (8 + u) (2 * ↑u - 1) k i  ⊢ vX2 f✝ i✝ j✝ k✝ l✝ = m2 (n f✝ c) vL (vfield (8 + u) f✝) i✝ j✝ k✝ l✝ -/ simp only [hX3, m3, hX2, m2, hX, tri_eq])
    --> qL : vL = fun d k i => cauchy c d (8 + u) (8 + u) (2 * ↑u - 1) k i
    have e : ∀ f g, vwhole f g = coupledSum c u (n f c) (n g c) (vfield (8 + u) f) (vfield (8 + u) g) := fun f g => by
      --> f g : ℕ  ⊢ vwhole f g = coupledSum c u (n f c) (n g c) (vfield (8 + u) f) (vfield (8 + u) g)
      subst_vars
      --> hX3 : ∀ (f i j k l : ℕ), vX3 f i j k l = tri (n f c 3) (reach (8 + u) f c 3 i j k) ((fun d k i => cauchy c d (8 + u) (8 + u) (2 * ↑u - 1) k i) 3) (fun t => vX f i j k t) l
      --> hX2 : ∀ (f i j k l : ℕ), (fun f i j k l => if f = 0 then vX2_0 i j l k else vX2_1 (f - 1) i j l k) f i j k l = tri (n f c 2) (reach (8 + u) f c 2 i j l) ((fun d k i => cauchy c d (8 + u) (8 + u) (2 * ↑u - 1) k i) 2) (fun t => vX3 f i j t l) k
      --> eX : ∀ (f i j k l : ℕ), (fun f i j k l => if f = 0 then vX2_0 i j l k else vX2_1 (f - 1) i j l k) f i j k l = m2 (n f c) (fun d k i => cauchy c d (8 + u) (8 + u) (2 * ↑u - 1) k i) (vfield (8 + u) f) i j k l
      --> ⊢ (long)
      refine (sum_guard _ _).trans (sum_congr rfl fun i _ => sum_congr rfl fun p hp => congrArg _ ?_)
      --> i : ℕ;  x✝ : i ∈ range (n f c 0);  p : ℕ;  hp : p ∈ range (min (i + 1) (n g c 0))  ⊢ (long)
      rw [one_mul]
      refine sum_congr rfl fun j _ => sum_congr rfl fun r _ => congrArg₂ (· * ·) (if_pos (by have := mem_range.1 hp; omega)) ?_
      --> j : ℕ;  x✝¹ : j ∈ range (n f c 1);  r : ℕ;  x✝ : r ∈ range (n g c 1)
      --> ⊢ (∑ l ∈ range (min (n f c 3) (n g c 3)), ∑ k ∈ range (min (n f c 2) (n g c 2)), (if f = 0 then vX2_0 i j l k else vX2_1 (f - 1) i j l k) * if g = 0 then vX2_0 p r l k else vX2_1 (g - 1) p r l k) = side c u (n f c) (n g c) (vfield (8 + u) f) (vfield (8 + u) g) i p j r
      iterate 2 refine sum_congr rfl fun _ _ => ?_
      --> x✝² : x✝³ ∈ range (min (n f c 3) (n g c 3));  x✝ : x✝¹ ∈ range (min (n f c 2) (n g c 2))
      --> ⊢ ((if f = 0 then vX2_0 i j x✝³ x✝¹ else vX2_1 (f - 1) i j x✝³ x✝¹) * if g = 0 then vX2_0 p r x✝³ x✝¹ else vX2_1 (g - 1) p r x✝³ x✝¹) = m2 (n f c) (LL c (8 + u) (8 + u) (2 * ↑u - 1)) (vfield (8 + u) f) i j x✝¹ x✝³ * m2 (n g c) (LL c (8 + u) (8 + u) (2 * ↑u - 1)) (vfield (8 + u) g) p r x✝¹ x✝³
      exact congrArg₂ (· * ·) (eX f _ _ _ _) (eX g _ _ _ _)
    exact fun h f hf g hg => ⟨_, (coupled_HI hc hu _ _ _ _).congr (fun _ => rfl) (by rw [e, e]), right_of h hf hg⟩
  clear qsquare qcross qplain qcoupled qQ
  have hC : ∀ f i j k l, vC f i j k l = coefficient f c i j k l := (by clear * - qC qC_0 qC_1; subst_vars; intro f i j k l; cases f <;> rfl); clear qC_0 qC_1; have hC3 : ∀ f i j k l, vC3 f i j k l = tri (n f c 3) (reach 8 f c 3 i j k) (vB 3) (fun t => vC f i j k t) l := (by clear * - qC3 qC3_0 qC3_1 qC qC3top_0 qC3top_1; subst_vars; intro f i j k l; cases f <;> rfl); clear qC3_0 qC3_1 qC qC3top_0 qC3top_1; have hC2 : ∀ f i j k l, vC2 f i j k l = tri (n f c 2) (reach 8 f c 2 i j l) (vB 2) (fun t => vC3 f i j t l) k := (by clear * - qC2 qC2_0 qC2_1 qC3 qC2top_0 qC2top_1; subst_vars; intro f i j k l; cases f <;> rfl); clear qC2_0 qC2_1 qC3 qC2top_0 qC2top_1; have hC1 : ∀ f i j k l, vC1 f i j k l = tri (n f c 1) (reach 8 f c 1 i k l) (vB 1) (fun t => vC2 f i t k l) j := (by clear * - qC1 qC1_0 qC1_1 qC2 qC1top_0 qC1top_1; subst_vars; intro f i j k l; cases f <;> rfl); clear qC1_0 qC1_1 qC2 qC1top_0 qC1top_1; have hC0 : ∀ f i j k l, vC0 f i j k l = tri (n f c 0) (reach 8 f c 0 j k l) (vB 0) (fun t => vC1 f t j k l) i := (by clear * - qC0 qC0_0 qC0_1 qC1 qC0top_0 qC0top_1; subst_vars; intro f i j k l; cases f <;> rfl); clear qC0_0 qC0_1 qC1 qC0top_0 qC0top_1; have eC : ∀ f i j k l, vC0 f i j k l = m0 (n f c) vB (coefficient f c) i j k l := (by intros; /-> ⊢ vC0 f✝ i✝ j✝ k✝ l✝ = m0 (n f✝ c) vB (coefficient f✝ c) i✝ j✝ k✝ l✝ -/ simp only [hC3, m3, hC2, m2, hC1, m1, hC0, m0, hC, tri_eq])
  replace eC : ∀ f i j k l, vC0 f i j k l = coef c f i j k l := by rw [qB] at eC; /-> eC : ∀ (f i j k l : ℕ), vC0 f i j k l = m0 (n f c) (fun d k i => basis (line c d) k i) (coefficient f c) i j k l -/ exact eC
  intro h
  --> h : (∑ x ∈ range 3, ∑ y ∈ range 3, vsquare (3 * x + y) + vcross 9 + ∑ u ∈ range 2, if c % 3 = 0 then vcoupled u else vplain u) = 0
  simp only [Nat.add_eq_zero_iff, sum_eq_zero_iff, mem_range] at h
  --> h : ((∀ i < 3, ∀ i_1 < 3, vsquare (3 * i + i_1) = 0) ∧ vcross 9 = 0) ∧ ∀ i < 2, (if c % 3 = 0 then vcoupled i else vplain i) = 0
  have sq := fun q (hq : q < 9) => hsquare q hq (Nat.div_add_mod q 3 ▸ h.1.1 (q / 3) (by omega) (q % 3) (by omega))
  --> sq : ∀ q < 9, (∀ f < m, ∀ (w : W), FF c vfield q f w = ex (fun d => shift q ↑d) w * ES (n f c) (Numerics.a c) (vfield q f) w) ∧ ∀ f < m, ∀ g < m, ∃ x, HI (fun w => ex jac w * (FF c vfield q f w * FF c vfield q g w)) x ∧ |x - value c q f g| ≤ tolerance
  refine ⟨vP, vfield, fun f d x y z => ?_, fun f d i j k l => ?_, fun f d i j k l => ?_, fun f => ?_, fun f i j k l => ?_, fun q hq => (sq q hq).1, fun q hq => ?_⟩
  --> f : ℕ;  d : Fin 4;  x y z : ℕ
  --> ⊢ ∑ t ∈ range (n f c ↑d), ins (↑d) (vP f ↑d) t x y z = orientation f c ↑d * face f (which c ↑d) x y z
  · have e : ∀ t, ins d (vP f d) t x y z = (ins d (vQ f d) t x y z - ins d (vQ f (d + 1)) t x y z) + profile (min f 1) (line c d) t *
        (orientation f c d * face f (which c d) x y z - ∑ t ∈ range (n f c d), (ins d (vQ f d) t x y z - ins d (vQ f (d + 1)) t x y z)) := fun t => by
      --> t : ℕ
      --> ⊢ ins (↑d) (vP f ↑d) t x y z = ins (↑d) (vQ f ↑d) t x y z - ins (↑d) (vQ f (↑d + 1)) t x y z + profile (min f 1) (line c ↑d) t * (… - ∑ t ∈ range (n f c ↑d), (ins (↑d) (vQ f ↑d) t x y z - ins (↑d) (vQ f (↑d + 1)) t x y z))
      clear * - qP qfix qF0 qF1 qF2 qF3 qF0_0 qF1_0 qF2_0 qF3_0 qF0_1 qF1_1 qF2_1 qF3_1; subst_vars; fin_cases d <;> cases f <;> rfl
    have one : ∑ t ∈ range (n f c d), profile (min f 1) (line c d) t = 1 := by
      simp only [profile, sum_add_distrib, sum_ite_eq', mem_range, npos f d d.2, if_true]; /-> ⊢ ∑ t ∈ range (n f c ↑d), generator 2 (min f 1) (line c ↑d) t + (1 - ∑ t ∈ range (size (min f 1) (line c ↑d)), generator 2 (min f 1) (line c ↑d) t) = 1 -/ exact add_sub_cancel _ _
    simp only [e]; rw [sum_add_distrib, ← sum_mul, one]; /-> ⊢ ∑ x_1 ∈ range (n f c ↑d), (ins (↑d) (vQ f ↑d) x_1 x y z - ins (↑d) (vQ f (↑d + 1)) x_1 x y z) + 1 * (… - ∑ t ∈ range (n f c ↑d), (ins (↑d) (vQ f ↑d) t x y z - ins (↑d) (vQ f (↑d + 1)) t x y z)) = orientation f c ↑d * face f (which c ↑d) x y z -/ ring
  --> f : ℕ;  d : Fin 4;  i j k l : ℕ
  --> ⊢ pw c i j k l d * coef c f i j k l = ∑ e, step e d * vfield (↑e) f i j k l
  · clear * - eC qfield; subst_vars; fin_cases d <;> simp [Fin.sum_univ_four, step, pw, eC] <;> ring
  --> f : ℕ;  d : Fin 4;  i j k l : ℕ
  --> ⊢ vfield (4 + ↑d) f i j k l = ∑ d_1, step d d_1 * vP f (↑d_1) i j k l
  · clear * - qfield qP; subst_vars; fin_cases d <;> simp [Fin.sum_univ_four, step, sum_range_succ] <;> ring
  --> f : ℕ  ⊢ vfield 8 f = coef c f
  · ext i j k l; rw [qfield]; /-> i j k l : ℕ  ⊢ (long) -/ exact eC f i j k l
  --> f i j k l : ℕ
  --> ⊢ vfield 9 f i j k l + energy * coef c f i j k l = -∑ d, (jac d * vP f (↑d) i j k l + pw c i j k l d * vP f (↑d) i j k l)
  · clear * - eC qfield; subst_vars; simp [Fin.sum_univ_four, jac, pw, eC, rate]; /-> ⊢ -((3 + 1 + a c 3 l) * vP f 3 i j k l) + (-((2 + 1 + a c 2 k) * vP f 2 i j k l) + (-((1 + 1 + a c 1 j) * vP f 1 i j k l) + -((1 + a c 0 i) * vP f 0 i j k l))) = -(a c 3 l * vP f 3 i j k l) + -((3 + 1) * vP f 3 i j k l) + (-(a c 2 k * vP f 2 i j k l) + -((2 + 1) * vP f 2 i j k l) + (-(a c 1 j * vP f 1 i j k l) + -((1 + 1) * vP f 1 i j k l) + (-(a c 0 i * vP f 0 i j k l) + -vP f 0 i j k l))) -/ ring
  --> q : ℕ;  hq : q < 12
  --> ⊢ ∀ f < m, ∀ g < m, ∃ x, HI (fun w => ex jac w * (wq c q w * (FF c vfield (lq q) f w * FF c vfield (rq q) g w))) x ∧ |x - value c q f g| ≤ tolerance
  · rcases lt_trichotomy q 9 with l | rfl | l
    --> l : q < 9
    · simpa only [wq, rq, lq, if_neg l.ne, if_pos (by omega : q < 10), one_mul] using (sq q l).2
    --> hq : 9 < 12
    --> ⊢ ∀ f < m, ∀ g < m, ∃ x, HI (fun w => ex jac w * (wq c 9 w * (FF c vfield (lq 9) f w * FF c vfield (rq 9) g w))) x ∧ |x - value c 9 f g| ≤ tolerance
    · simpa [wq, rq, lq] using hcross 9 h.1.2
    --> l : 9 < q
    · obtain ⟨u, rfl⟩ := Nat.exists_eq_add_of_le (by omega : 10 ≤ q)
      --> u : ℕ;  hq : 10 + u < 12;  l : 9 < 10 + u
      --> ⊢ ∀ f < m, ∀ g < m, ∃ x, HI (fun w => ex jac w * (wq c (10 + u) w * (FF c vfield (lq (10 + u)) f w * FF c vfield (rq (10 + u)) g w))) x ∧ |x - value c (10 + u) f g| ≤ tolerance
      have z := h.2 u (by omega)
      --> z : (if c % 3 = 0 then vcoupled u else vplain u) = 0
      simp only [wq, rq, lq, if_neg l.ne', if_neg (by omega : ¬10 + u < 10), (by omega : 10 + u - 2 = 8 + u), Nat.add_sub_cancel_left]
      --> ⊢ ∀ f < m, ∀ g < m, ∃ x, HI (fun w => ex jac w * (wt c u w * (FF c vfield (8 + u) f w * FF c vfield (8 + u) g w))) x ∧ …
      split_ifs at z with hc
      --> hc : c % 3 = 0;  z : vcoupled u = 0
      exacts [hcoupled hc u (by omega) z, hplain hc u (by omega) z]
end Dot
end
/-! ## From the cells to the bounds -/
noncomputable section
namespace Dot
open Finset Numerics

lemma boxLength_eq : boxLength = length := by norm_num [boxLength, length]
lemma boxWidth_eq : boxWidth = width := by norm_num [boxWidth, width]
lemma across_eq : ∀ (j : Fin 4) (c : Fin 6), across j c = nb j c := by unfold across; /-> ⊢ ∀ (j : Fin 4) (c : Fin 6), (if ↑j = 0 then 453120 else if ↑j = 1 then 534201 else if ↑j = 2 then 123450 else 543210) / 10 ^ ↑c % 10 = ↑(nb j c) -/ decide
lemma kappa_eq (c : Fin 6) (i : Fin 4) : kappa c i = κ (idx c i) := by
  simp only [kappa, boxLength_eq, boxWidth_eq]; /-> ⊢ 1 / (if ((if ↑c % 3 = 0 then 12 else if ↑c % 3 = 1 then 10 else 9) / 2 ^ ↑i + ↑c / 3) % 2 = 0 then length else width) ^ 2 = κ (idx c i) -/ fin_cases c <;> fin_cases i <;> rfl
lemma n_pos (h : Facts) (c f) : ∀ d < 4, 0 < n f c d := fun d hd => h.1.2 _ (by omega) _ (by unfold line; /-> ⊢ (if d = 0 then 0 else if d = 1 then if c % 3 = 0 then 1 else 2 else d + 1) < 5 -/ split_ifs <;> omega)
lemma same_line (h : Facts) (j : Fin 4) (c : Fin 6) (e : ℕ) (he : e ≠ j) : line (base (nb j c)) e = line (base c) e := by
  unfold line; rw [(h.2.1 _ (nb j c).2).2, (h.2.1 _ c.2).2]
  --> ⊢ (if e = 0 then 0 else if e = 1 then if ↑(nb j c) % 3 = 0 then 1 else 2 else e + 1) = if e = 0 then 0 else if e = 1 then if ↑c % 3 = 0 then 1 else 2 else e + 1
  by_cases x : e = 1
  --> x : e = 1
  · subst x; clear h; revert j c; /-> ⊢ ∀ (j : Fin 4) (c : Fin 6), 1 ≠ ↑j → (if 1 = 0 then 0 else if 1 = 1 then if ↑(nb j c) % 3 = 0 then 1 else 2 else 1 + 1) = if 1 = 0 then 0 else if 1 = 1 then if ↑c % 3 = 0 then 1 else 2 else 1 + 1 -/ decide
  --> x : ¬e = 1
  · simp only [if_neg x]
lemma same_powers (h : Facts) (j : Fin 4) (c : Fin 6) (f e : ℕ) (he : e ≠ j) : n f (base (nb j c)) e = n f (base c) e ∧ a (base (nb j c)) e = a (base c) e := by
  unfold n a; rw [same_line h j c e he]; /-> ⊢ size (min f 1) (line (base ↑c) e) = size (min f 1) (line (base ↑c) e) ∧ (fun i => max (power (line (base ↑c) e) i) (if line (base ↑c) e = 2 then -1 else 0)) = fun i => max (power (line (base ↑c) e) i) (if line (base ↑c) e = 2 then -1 else 0) -/ exact ⟨rfl, rfl⟩
lemma sum_basis {N} (h : 0 < N) (s x) : ∑ t ∈ range N, mat N (basis s) x t = x 0 := by
  have : ∀ i ∈ range N, ∑ t ∈ range N, (if t ≤ i then basis s t i else 0) * x i = if i = 0 then x i else 0 := fun i hi => by
    --> i : ℕ;  hi : i ∈ range N
    --> ⊢ ∑ t ∈ range N, (if t ≤ i then basis s t i else 0) * x i = if i = 0 then x i else 0
    rw [← sum_mul, ← sum_filter, show (range N).filter (· ≤ i) = range (i + 1) by ext; simp at hi ⊢; omega, sum_range_succ']
    --> ⊢ (∑ k ∈ range i, basis s (k + 1) i + basis s 0 i) * x i = if i = 0 then x i else 0
    simp [basis]
  unfold mat; rw [sum_comm, sum_congr rfl this]; /-> ⊢ (∑ x_1 ∈ range N, if x_1 = 0 then x x_1 else 0) = x 0 -/ simp [h]
lemma coef_face (h : Facts) {f} (hf : f < m) {j : Fin 4} (hj : j ≠ 3) (c : Fin 6) {w : W} (hw : w j = 0) :
    sign f c * ES (n f (base c)) (a (base c)) (coef (base c) f) w =
      (if (nb j c : ℕ) = c then 0 else sign f (nb j c)) * ES (n f (base (nb j c))) (a (base (nb j c))) (coef (base (nb j c)) f) w := by
  refine ES_face hw (same_powers h j c f) fun x hx y hy z hz => ?_
  --> x : ℕ;  hx : x < n f (base ↑c) (oth (↑j) 0);  y : ℕ;  hy : y < n f (base ↑c) (oth (↑j) 1);  z : ℕ
  --> hz : z < n f (base ↑c) (oth (↑j) 2)
  --> ⊢ sign f ↑c * ∑ t ∈ range (n f (base ↑c) ↑j), ins (↑j) (coef (base ↑c) f) t x y z = … * ∑ t ∈ range (n f (base ↑(nb j c)) ↑j), ins (↑j) (coef (base ↑(nb j c)) f) t x y z
  have l := same_line h j c
  --> l : ∀ (e : ℕ), e ≠ ↑j → line (base ↑(nb j c)) e = line (base ↑c) e
  have e := fun e he => (same_powers h j c f e he).1
  --> e : ∀ (e : ℕ), e ≠ ↑j → n f (base ↑(nb j c)) e = n f (base ↑c) e
  have s := fun c d hd => sum_basis (n_pos h c f d hd)
  --> s : ∀ (c d : ℕ), d < 4 → ∀ (s : ℕ) (x : ℕ → ℝ), ∑ t ∈ range (n f c d), mat (n f c d) (basis s) x t = x 0
  obtain ⟨-, -, g0, g1, g2, -⟩ := h
  --> g0 : ∀ f < m, ∀ c < 6, ∀ j < n f (base c) 1, ∀ k < n f (base c) 2, ∀ l < n f (base c) 3, sign f c * coefficient f (base c) 0 j k l = (if across 0 c = c then 0 else sign f (across 0 c)) * coefficient f (base (across 0 c)) 0 j k l
  --> g1 : ∀ f < m, ∀ c < 6, ∀ i < n f (base c) 0, ∀ k < n f (base c) 2, ∀ l < n f (base c) 3, sign f c * coefficient f (base c) i 0 k l = (if across 1 c = c then 0 else sign f (across 1 c)) * coefficient f (base (across 1 c)) i 0 k l
  --> g2 : ∀ f < m, ∀ c < 6, ∀ i < n f (base c) 0, ∀ j < n f (base c) 1, ∀ l < n f (base c) 3, sign f c * coefficient f (base c) i j 0 l = (if across 2 c = c then 0 else sign f (across 2 c)) * coefficient f (base (across 2 c)) i j 0 l
  rw [← across_eq] at l e ⊢
  --> l : ∀ (e : ℕ), e ≠ ↑j → line (base (across ↑j ↑c)) e = line (base ↑c) e
  --> e : ∀ (e : ℕ), e ≠ ↑j → n f (base (across ↑j ↑c)) e = n f (base ↑c) e
  --> ⊢ … = (if across ↑j ↑c = ↑c then 0 else sign f (across ↑j ↑c)) * ∑ t ∈ range (n f (base (across ↑j ↑c)) ↑j), ins (↑j) (coef (base (across ↑j ↑c)) f) t x y z
  rcases (by omega : (j : ℕ) = 0 ∨ (j : ℕ) = 1 ∨ (j : ℕ) = 2) with k | k | k <;> rw [k] at l e hx hy hz ⊢
  --> hx : x < n f (base ↑c) (oth 0 0);  hy : y < n f (base ↑c) (oth 0 1);  hz : z < n f (base ↑c) (oth 0 2)
  --> l : ∀ (e : ℕ), e ≠ 0 → line (base (across 0 ↑c)) e = line (base ↑c) e
  --> e : ∀ (e : ℕ), e ≠ 0 → n f (base (across 0 ↑c)) e = n f (base ↑c) e;  k : ↑j = 0
  --> ⊢ sign f ↑c * ∑ t ∈ range (n f (base ↑c) 0), ins 0 (coef (base ↑c) f) t x y z = (if across 0 ↑c = ↑c then 0 else sign f (across 0 ↑c)) * ∑ t ∈ range (n f (base (across 0 ↑c)) 0), ins 0 (coef (base (across 0 ↑c)) f) t x y z
  · simp only [ins, if_true, coef, m0, s _ 0 (by decide)]
    --> ⊢ sign f ↑c * m1 (n f (base ↑c)) (fun d => basis (line (base ↑c) d)) (coefficient f (base ↑c)) 0 x y z = … * m1 (n f (base (across 0 ↑c))) (fun d => basis (line (base (across 0 ↑c)) d)) (coefficient f (base (across 0 ↑c))) 0 x y z
    simp only [m1, m2, m3, l 1 (by decide), l 2 (by decide), l 3 (by decide), e 1 (by decide), e 2 (by decide), e 3 (by decide)]
    exact mat_congr fun x hx => mat_congr fun y hy => mat_congr fun z hz => g0 f hf c c.2 x hx y hy z hz
  --> hx : x < n f (base ↑c) (oth 1 0);  hy : y < n f (base ↑c) (oth 1 1);  hz : z < n f (base ↑c) (oth 1 2)
  --> l : ∀ (e : ℕ), e ≠ 1 → line (base (across 1 ↑c)) e = line (base ↑c) e
  --> e : ∀ (e : ℕ), e ≠ 1 → n f (base (across 1 ↑c)) e = n f (base ↑c) e;  k : ↑j = 1
  --> ⊢ sign f ↑c * ∑ t ∈ range (n f (base ↑c) 1), ins 1 (coef (base ↑c) f) t x y z = (if across 1 ↑c = ↑c then 0 else sign f (across 1 ↑c)) * ∑ t ∈ range (n f (base (across 1 ↑c)) 1), ins 1 (coef (base (across 1 ↑c)) f) t x y z
  · simp only [ins, if_true, if_false, one_ne_zero, coef, m0, m1, sum_mat, s _ 1 (by decide)]
    --> ⊢ sign f ↑c * mat (n f (base ↑c) 0) (basis (line (base ↑c) 0)) (fun i => m2 (n f (base ↑c)) (fun d => basis (line (base ↑c) d)) (coefficient f (base ↑c)) i 0 y z) x = … * mat (n f (base (across 1 ↑c)) 0) (basis (line (base (across 1 ↑c)) 0)) (fun i => m2 (n f (base (across 1 ↑c))) (fun d => basis (line (base (across 1 ↑c)) d)) (coefficient f (base (across 1 ↑c))) i 0 y z) x
    simp only [m2, m3, l 0 (by decide), l 2 (by decide), l 3 (by decide), e 0 (by decide), e 2 (by decide), e 3 (by decide)]
    exact mat_congr fun x hx => mat_congr fun y hy => mat_congr fun z hz => g1 f hf c c.2 x hx y hy z hz
  --> hx : x < n f (base ↑c) (oth 2 0);  hy : y < n f (base ↑c) (oth 2 1);  hz : z < n f (base ↑c) (oth 2 2)
  --> l : ∀ (e : ℕ), e ≠ 2 → line (base (across 2 ↑c)) e = line (base ↑c) e
  --> e : ∀ (e : ℕ), e ≠ 2 → n f (base (across 2 ↑c)) e = n f (base ↑c) e;  k : ↑j = 2
  --> ⊢ sign f ↑c * ∑ t ∈ range (n f (base ↑c) 2), ins 2 (coef (base ↑c) f) t x y z = (if across 2 ↑c = ↑c then 0 else sign f (across 2 ↑c)) * ∑ t ∈ range (n f (base (across 2 ↑c)) 2), ins 2 (coef (base (across 2 ↑c)) f) t x y z
  · simp only [ins, if_true, if_false, Nat.reduceEqDiff, coef, m0, m1, m2, sum_mat, s _ 2 (by decide)]
    simp only [m3, l 0 (by decide), l 1 (by decide), l 3 (by decide), e 0 (by decide), e 1 (by decide), e 3 (by decide)]
    exact mat_congr fun x hx => mat_congr fun y hy => mat_congr fun z hz => g2 f hf c c.2 x hx y hy z hz

/-- The combination `t` of the fields `A`. -/
def comb (t : Fin m → ℝ) (A : ℕ → ℕ → W → ℝ) (ω : Ω) : ℝ := ∑ f : Fin m, t f * (sign f ω.1 * A (base ω.1) f ω.2)
lemma comb_pd (t c) {j} {A A' : ℕ → ℕ → W → ℝ} (h : ∀ b f, PD j (A b f) (A' b f)) : PD j (fun w => comb t A (c, w)) fun w => comb t A' (c, w) := by
  unfold comb; /-> ⊢ PD j (fun w => ∑ f, t f * (sign ↑f ↑(c, w).1 * A (base ↑(c, w).1) ↑f (c, w).2)) fun w => ∑ f, t f * (sign ↑f ↑(c, w).1 * A' (base ↑(c, w).1) ↑f (c, w).2) -/ exact PD.sum fun f _ => ((h (base c) f).smul (sign f c)).smul (t f)
lemma comb_int (t) {A : ℕ → ℕ → W → ℝ} (h : ∀ b f, Integrable (fun w => ex jac w * A b f w) ν) : Integrable (comb t A) μ :=
  integrable_μ.2 fun c => by
    --> ⊢ Integrable (fun w => ex jac w * comb t A (c, w)) ν
    simp only [comb, mul_sum, mul_left_comm (ex jac _)]; /-> ⊢ Integrable (fun w => ∑ x, t x * (sign ↑x ↑c * (ex jac w * A (base ↑c) (↑x) w))) ν -/ exact integrable_finsetSum _ fun f _ => ((h _ _).const_mul _).const_mul _
lemma comb_bd (t) {A : ℕ → ℕ → W → ℝ} (h : ∀ b f, Bd fun ω => A b f ω.2) : Bd (comb t A) := by
  unfold comb; refine Bd.sum fun f _ => (Bd.const _).mul ((Bd.cell fun c => sign f c).mul ?_)
  --> f : Fin m;  x✝ : f ∈ univ  ⊢ Bd fun ω => A (base ↑ω.1) (↑f) ω.2
  simpa using Bd.sum (s := univ) fun (c : Fin 6) _ => (Bd.cell fun e => if e = c then 1 else 0).mul (h (base c) f)
def fld (F : ℕ → ℕ → ℕ → T4) (t : Fin m → ℝ) (q : ℕ) : Ω → ℝ := comb t fun b => FF b (F b) q
lemma fld_bd (F t) {q} (h : q ≠ 9) : Bd (fld F t q) := comb_bd t fun _ _ => ES_bd _ _ fun _ _ => expo_nonneg _ _ _ h

section
variable {P F : ℕ → ℕ → ℕ → T4} (S : ∀ c : Fin 6, Spec (base c) (P (base c)) (F (base c)))
include S
lemma FF8 (c : Fin 6) (f : Fin m) (w) : FF (base c) (F (base c)) 8 f w = ES (n f (base c)) (a (base c)) (coef (base c) f) w := by
  rw [(S c).bounded 8 (by decide) f f.2, (S c).function]; /-> ⊢ ex (fun d => shift 8 ↑d) w * … = ES (n (↑f) (base ↑c)) (a (base ↑c)) (coef (base ↑c) ↑f) w -/ simp [shift, ex]
lemma fld_adm (h : Facts) (t) : Adm (fld F t 8) fun i => fld F t i := by
  have e : fld F t 8 = comb t fun b f => ES (n f b) (a b) (coef b f) := by ext ω; /-> ω : Ω  ⊢ fld F t 8 ω = comb t (fun b f => ES (n f b) (a b) (coef b f)) ω -/ simp only [fld, comb, FF8 S]
  refine ⟨fld_bd F t (by decide), fun i => fld_bd F t (by omega), fun c j => ?_, fun j c w hw => ?_, fun j c w hw hc => ?_⟩ <;> rw [e]
  --> c : Fin 6;  j : Fin 4
  --> ⊢ PD j (fun w => comb t (fun b f => ES (n f b) (a b) (coef b f)) (c, w)) fun w => ∑ i, step i j * Y w i * fld F t ↑i (c, w)
  · refine (comb_pd t c fun b f => ES_pd j _ _ _).congr fun w => ?_
    --> w : W
    --> ⊢ comb t (fun b f => ES (n f b) (a b) fun i j_1 k l => ![a b 0 i, a b 1 j_1, a b 2 k, a b 3 l] j * coef b f i j_1 k l) (c, w) = …
    simp only [fld, comb, mul_sum]; rw [sum_comm]; refine sum_congr rfl fun f _ => ?_
    --> f : Fin m;  x✝ : f ∈ univ
    --> ⊢ t f * (sign ↑f ↑c * ES (n (↑f) (base ↑c)) (a (base ↑c)) (fun i j_1 k l => ![a (base ↑c) 0 i, a (base ↑c) 1 j_1, a (base ↑c) 2 k, a (base ↑c) 3 l] j * coef (base ↑c) (↑f) i j_1 k l) w) = ∑ x, step x j * Y w x * (t f * (sign ↑f ↑c * FF (base ↑c) (F (base ↑c)) (↑x) (↑f) w))
    have y : ∀ i : Fin 4, Y w i * FF (base c) (F (base c)) i f w = ES (n f (base c)) (a (base c)) (F (base c) i f) w := fun i => by
      --> i : Fin 4
      --> ⊢ Y w i * FF (base ↑c) (F (base ↑c)) (↑i) (↑f) w = ES (n (↑f) (base ↑c)) (a (base ↑c)) (F (base ↑c) ↑i ↑f) w
      rw [(S c).bounded i (by omega) f f.2, ← mul_assoc, Y, ← ex_add]; clear * -
      --> ⊢ ex (step i + fun d => shift ↑i ↑d) w * … = ES (n (↑f) (base ↑c)) (a (base ↑c)) (F (base ↑c) ↑i ↑f) w
      fin_cases i <;> simp [ex, step, shift, Fin.sum_univ_four]
    have g := (S c).gradient f j
    --> g : ∀ (i j_1 k l : ℕ), pw (base ↑c) i j_1 k l j * coef (base ↑c) (↑f) i j_1 k l = ∑ e, step e j * F (base ↑c) (↑e) (↑f) i j_1 k l
    unfold pw at g
    --> g : ∀ (i j_1 k l : ℕ), ![a (base ↑c) 0 i, a (base ↑c) 1 j_1, a (base ↑c) 2 k, a (base ↑c) 3 l] j * coef (base ↑c) (↑f) i j_1 k l = …
    simp only [g, mul_assoc, mul_left_comm (Y w _), y, Fin.sum_univ_four, ES, S4_mul, S4_add]
    exact S4_congr fun _ _ _ _ _ _ _ _ => by ring
  --> j : Fin 4;  c : Fin 6;  w : W;  hw : w j = 0
  --> ⊢ comb t (fun b f => ES (n f b) (a b) (coef b f)) (nb j c, w) = comb t (fun b f => ES (n f b) (a b) (coef b f)) (c, w)
  · by_cases x : nb j c = c
    --> x : nb j c = c
    · rw [x]
    --> x : ¬nb j c = c
    refine sum_congr rfl fun f _ => congrArg _ ?_
    --> f : Fin m;  x✝ : f ∈ univ
    --> ⊢ sign ↑f ↑(nb j c, w).1 * … (base ↑(nb j c, w).1) ↑f (nb j c, w).2 = sign ↑f ↑(c, w).1 * … (base ↑(c, w).1) ↑f (c, w).2
    dsimp only
    --> ⊢ sign ↑f ↑(nb j c) * ES (n (↑f) (base ↑(nb j c))) (a (base ↑(nb j c))) (coef (base ↑(nb j c)) ↑f) w = sign ↑f ↑c * ES (n (↑f) (base ↑c)) (a (base ↑c)) (coef (base ↑c) ↑f) w
    rw [coef_face h f.2 (j := j) (by clear * - x; revert j c; decide) c hw, if_neg (Fin.val_ne_of_ne x)]
  --> j : Fin 4;  c : Fin 6;  w : W;  hw : w j = 0;  hc : Wall j c
  --> ⊢ comb t (fun b f => ES (n f b) (a b) (coef b f)) (c, w) = 0
  · refine sum_eq_zero fun f _ => ?_
    --> f : Fin m;  x✝ : f ∈ univ
    --> ⊢ t f * (sign ↑f ↑(c, w).1 * (fun b f => ES (n f b) (a b) (coef b f)) (base ↑(c, w).1) ↑f (c, w).2) = 0
    dsimp only; /-> ⊢ t f * (sign ↑f ↑c * ES (n (↑f) (base ↑c)) (a (base ↑c)) (coef (base ↑c) ↑f) w) = 0 -/ rw [coef_face h f.2 hc.1 c hw, if_pos (by rw [hc.2]), zero_mul, mul_zero]
lemma fld_flux (h : Facts) (t) : Flux (fun i => fld F t (4 + i)) fun ω => fld F t 9 ω + energy * fld F t 8 ω := by
  have pos : ∀ b (d : Fin 4) i, 0 < jac d + a b d i := fun b d i => by
    --> b : ℕ;  d : Fin 4;  i : ℕ  ⊢ 0 < jac d + a b (↑d) i
    have x := a_ge b d i
    --> x : (if line b ↑d = 2 then -1 else 0) ≤ a b (↑d) i
    unfold jac; split_ifs at x with e
    --> e : line b ↑d = 2;  x : -1 ≤ a b (↑d) i  ⊢ 0 < ↑↑d + 1 + a b (↑d) i
    · rw [(line_two.1 e).1] at x ⊢; push_cast; /-> x : -1 ≤ a b 1 i  ⊢ 0 < 1 + 1 + a b 1 i -/ linarith
    --> e : ¬line b ↑d = 2;  x : 0 ≤ a b (↑d) i  ⊢ 0 < ↑↑d + 1 + a b (↑d) i
    · positivity
  refine flux_of (P := fun j => comb t fun b f => ES (n f b) (a b) (P b f j))
    (P' := fun d => comb t fun b f => ES (n f b) (a b) fun i j k l => pw b i j k l d * P b f d i j k l)
    (fun j => comb_int t fun b f => ES_int _ _ (pos b)) (fun j => comb_int t fun b f => ES_int _ _ (pos b))
    (fun c j => comb_pd t c fun b f => ES_pd j _ _ _) (fun j c w hw hc => ?_) (fun i => fld_bd F t (by omega)) (fun i ω => ?_) fun ω => ?_
  --> j : Fin 4;  c : Fin 6;  w : W;  hw : w j = 0;  hc : ¬Wall j c
  --> ⊢ comb t (fun b f => ES (n f b) (a b) (P b f ↑j)) (nb j c, w) = -comb t (fun b f => ES (n f b) (a b) (P b f ↑j)) (c, w)
  · simp only [comb, ← sum_neg_distrib]; refine sum_congr rfl fun f _ => ?_
    --> f : Fin m;  x✝ : f ∈ univ
    --> ⊢ t f * (sign ↑f ↑(nb j c) * ES (n (↑f) (base ↑(nb j c))) (a (base ↑(nb j c))) (P (base ↑(nb j c)) ↑f ↑j) w) = -(t f * (sign ↑f ↑c * ES (n (↑f) (base ↑c)) (a (base ↑c)) (P (base ↑c) ↑f ↑j) w))
    rw [← mul_neg, ← neg_mul]; refine congrArg _ (ES_face hw (same_powers h j c f) fun x _ y _ z _ => ?_).symm
    --> x : ℕ;  x✝² : x < n (↑f) (base ↑c) (oth (↑j) 0);  y : ℕ;  x✝¹ : y < n (↑f) (base ↑c) (oth (↑j) 1)
    --> z : ℕ;  x✝ : z < n (↑f) (base ↑c) (oth (↑j) 2)
    --> ⊢ -sign ↑f ↑c * ∑ t ∈ range (n (↑f) (base ↑c) ↑j), ins (↑j) (P (base ↑c) ↑f ↑j) t x y z = sign ↑f ↑(nb j c) * ∑ t ∈ range (n (↑f) (base ↑(nb j c)) ↑j), ins (↑j) (P (base ↑(nb j c)) ↑f ↑j) t x y z
    have g := h.2.2.2.2.2.1 f f.2 c c.2 j j.2
    --> g : ↑j ≠ 3 ∧ across ↑j ↑c = ↑c ∨ which (base (across ↑j ↑c)) ↑j = which (base ↑c) ↑j ∧ sign (↑f) (across ↑j ↑c) * orientation (↑f) (base (across ↑j ↑c)) ↑j = -(sign ↑f ↑c * orientation (↑f) (base ↑c) ↑j)
    rw [across_eq] at g
    --> g : ↑j ≠ 3 ∧ ↑(nb j c) = ↑c ∨ which (base ↑(nb j c)) ↑j = which (base ↑c) ↑j ∧ sign ↑f ↑(nb j c) * orientation (↑f) (base ↑(nb j c)) ↑j = …
    obtain ⟨g1, g2⟩ := g.resolve_left fun x => hc ⟨by omega, Fin.ext x.2⟩
    --> g1 : which (base ↑(nb j c)) ↑j = which (base ↑c) ↑j
    --> g2 : sign ↑f ↑(nb j c) * orientation (↑f) (base ↑(nb j c)) ↑j = -(sign ↑f ↑c * orientation (↑f) (base ↑c) ↑j)
    rw [(S _).faces, (S _).faces, g1, ← mul_assoc, ← mul_assoc, g2]; /-> ⊢ -sign ↑f ↑c * orientation (↑f) (base ↑c) ↑j * face (↑f) (which (base ↑c) ↑j) x y z = -(sign ↑f ↑c * orientation (↑f) (base ↑c) ↑j) * face (↑f) (which (base ↑c) ↑j) x y z -/ ring
  --> i : Fin 4;  ω : Ω
  --> ⊢ fld F t (4 + ↑i) ω = Y ω.2 i * ∑ j, step i j * comb t (fun b f => ES (n f b) (a b) (P b f ↑j)) ω
  · simp only [fld, comb, mul_sum]; rw [sum_comm]; refine sum_congr rfl fun f _ => ?_
    --> f : Fin m;  x✝ : f ∈ univ
    --> ⊢ t f * (sign ↑f ↑ω.1 * FF (base ↑ω.1) (F (base ↑ω.1)) (4 + ↑i) (↑f) ω.2) = ∑ x, Y ω.2 i * (step i x * (t f * (sign ↑f ↑ω.1 * ES (n (↑f) (base ↑ω.1)) (a (base ↑ω.1)) (P (base ↑ω.1) ↑f ↑x) ω.2)))
    have y : (fun d : Fin 4 => shift (4 + i) d) = step i := by clear * -; ext d; /-> d : Fin 4  ⊢ shift (4 + ↑i) ↑d = step i d -/ fin_cases i <;> fin_cases d <;> rfl
    rw [(S _).bounded _ (by omega) f f.2, y]
    --> ⊢ t f * (sign ↑f ↑ω.1 * (ex (step i) ω.2 * ES (n (↑f) (base ↑ω.1)) (a (base ↑ω.1)) (F (base ↑ω.1) (4 + ↑i) ↑f) ω.2)) = …
    simp only [ES, (S _).flux, Fin.sum_univ_four, S4_mul, S4_add, Y]
    exact S4_congr fun _ _ _ _ _ _ _ _ => by ring
  --> ω : Ω
  --> ⊢ fld F t 9 ω + energy * fld F t 8 ω = -∑ j, (jac j * comb t (fun b f => ES (n f b) (a b) (P b f ↑j)) ω + comb t (fun b f => ES (n f b) (a b) fun i j_1 k l => pw b i j_1 k l j * P b f (↑j) i j_1 k l) ω)
  · simp only [fld, comb, FF8 S, Fin.sum_univ_four, mul_sum, ← sum_add_distrib, ← sum_neg_distrib]
    refine sum_congr rfl fun f _ => ?_
    --> f : Fin m;  x✝ : f ∈ univ  ⊢ (long)
    simp only [FF, ES, S4_mul, S4_add, S4_neg, expo, if_true]
    refine S4_congr fun i _ j _ k _ l _ => ?_
    --> i : ℕ;  x✝³ : i < n (↑f) (base ↑ω.1) 0;  j : ℕ;  x✝² : j < n (↑f) (base ↑ω.1) 1;  k : ℕ
    --> x✝¹ : k < n (↑f) (base ↑ω.1) 2;  l : ℕ;  x✝ : l < n (↑f) (base ↑ω.1) 3  ⊢ (long)
    rw [eq_sub_of_add_eq ((S _).source f i j k l), Fin.sum_univ_four]; ring
end

lemma wt_bounds (h : Facts) (c : Fin 6) {w} (hw : w ∈ Orth) : 1 / r12 (c, w) ≤ wt (base c) 0 w ∧ r12 (c, w) ≤ wt (base c) 1 w := by
  obtain ⟨-, b, -, -, -, -, sq, r, -⟩ := h
  --> b : ∀ c < 6, base c < cells ∧ base c % 3 = c % 3;  sq : ∀ c < 6, base c = c ∨ 1 = 1
  --> r : ∀ c < cells, 0 < terms c ∧ 1 < root c 0 * far c ∧ ∑ e ∈ range (terms c), ∑ t ∈ range (terms c), ∑ v ∈ range 2, ∑ w ∈ range 2, drift c e v * drift c t w / ↑(order c e v + order c t w + 1) ≤ ((root c 0 * far c - 1) * far c) ^ 2
  obtain ⟨b, b3⟩ := b c c.2
  --> b : base ↑c < cells;  b3 : base ↑c % 3 = ↑c % 3
  have e : far (base c) = far c ∧ near (base c) = near c := by
    rcases sq c c.2 with e | e
    --> e : base ↑c = ↑c
    · rw [e]; /-> ⊢ far ↑c = far ↑c ∧ near ↑c = near ↑c -/ exact ⟨rfl, rfl⟩
    --> e : 1 = 1
    · have : boxLength = boxWidth := by first | exact absurd e (by decide) | rfl
      simp [far, near, this]
  obtain ⟨r0, r1, r2⟩ := r _ b
  --> r0 : 0 < terms (base ↑c);  r1 : 1 < root (base ↑c) 0 * far (base ↑c)
  --> r2 : ∑ e ∈ range (terms (base ↑c)), ∑ t ∈ range (terms (base ↑c)), ∑ v ∈ range 2, ∑ w ∈ range 2, drift (base ↑c) e v * drift (base ↑c) t w / ↑(order (base ↑c) e v + order (base ↑c) t w + 1) ≤ ((root (base ↑c) 0 * far (base ↑c) - 1) * far (base ↑c)) ^ 2
  generalize base c = k at *
  --> k : ℕ;  b : k < cells;  b3 : k % 3 = ↑c % 3;  e : far k = far ↑c ∧ near k = near ↑c;  r0 : 0 < terms k
  --> r1 : 1 < root k 0 * far k
  --> r2 : ∑ e ∈ range (terms k), ∑ t ∈ range (terms k), ∑ v ∈ range 2, ∑ w ∈ range 2, drift k e v * drift k t w / ↑(order k e v + order k t w + 1) ≤ ((root k 0 * far k - 1) * far k) ^ 2
  --> ⊢ 1 / r12 (c, w) ≤ wt k 0 w ∧ r12 (c, w) ≤ wt k 1 w
  have pf : 0 < far k := by rw [far, boxLength_eq, boxWidth_eq]; split_ifs; /-> h✝ : 2 ≤ k ∧ k ≤ 4  ⊢ 0 < length -/ exacts [length_pos, width_pos]
  obtain ⟨x, hx⟩ : ∃ x, x = if k % 3 = 0 then w 0 + w 1 else w 0 := ⟨_, rfl⟩
  obtain ⟨y, hy⟩ : ∃ y, y = if k % 3 = 0 then w 2 + w 3 else w 1 + w 2 + w 3 := ⟨_, rfl⟩
  have x0 : x ≤ 0 := by rw [hx]; /-> ⊢ (if k % 3 = 0 then w 0 + w 1 else w 0) ≤ 0 -/ split_ifs <;> linarith [mem_Orth.1 hw 0, mem_Orth.1 hw 1]
  have B := root_bound (terms k) (degree k) (root k) (B := near k) pf (drift k) (order k) (fun _ _ => rfl) (fun _ _ => rfl) r0 r1 r2
    (Real.exp_pos (2 / (degree k + 1) * x)).le (Real.exp_le_one_iff.2 (mul_nonpos_of_nonneg_of_nonpos (by positivity) x0))
  --> B : 1 ≤ (∑ e ∈ range (terms k), root k e * Real.exp (2 / (↑(degree k) + 1) * x) ^ e) * √(far k ^ 2 + near k ^ 2 * Real.exp (2 / (↑(degree k) + 1) * x) ^ (degree k + 1))
  rw [show Real.exp (2 / (degree k + 1) * x) ^ (degree k + 1) = Real.exp x ^ 2 by
    rw [← Real.exp_nat_mul, ← Real.exp_nat_mul]; congr 1; push_cast; field_simp] at B
  --> B : 1 ≤ … * √(far k ^ 2 + near k ^ 2 * Real.exp x ^ 2)
  have R : r12 (c, w) = √(far k ^ 2 + near k ^ 2 * Real.exp x ^ 2) * Real.exp y := by
    rw [← Real.sqrt_sq (Real.exp_pos y).le, ← Real.sqrt_mul (by positivity), r12, rr, e.1, e.2, hx, hy, b3]; congr 1; clear * -
    --> ⊢ (length * X (c, w) 0) ^ 2 + (width * X (c, w) 2) ^ 2 = (far ↑c ^ 2 + near ↑c ^ 2 * Real.exp (if ↑c % 3 = 0 then w 0 + w 1 else w 0) ^ 2) * Real.exp (if ↑c % 3 = 0 then w 2 + w 3 else w 1 + w 2 + w 3) ^ 2
    fin_cases c <;> simp [far, near, boxLength_eq, boxWidth_eq, X, pos, Y0, Y1, Y2, Real.exp_add] <;> ring
  have T : ∀ u e v, ex (ws k u e v) w = Real.exp (2 / (degree k + 1) * x) ^ e * (Real.exp x ^ (2 * v) * Real.exp ((2 * u - 1) * y)) := fun u e v => by
    --> u e v : ℕ
    --> ⊢ ex (ws k u e v) w = Real.exp (2 / (↑(degree k) + 1) * x) ^ e * (Real.exp x ^ (2 * v) * Real.exp ((2 * ↑u - 1) * y))
    simp only [← Real.exp_nat_mul, ← Real.exp_add, ex, hx, hy]; congr 1; clear * -
    --> ⊢ ∑ d, ws k u e v d * w d = ↑e * (2 / (↑(degree k) + 1) * if k % 3 = 0 then w 0 + w 1 else w 0) + ((↑(2 * v) * if k % 3 = 0 then w 0 + w 1 else w 0) + (2 * ↑u - 1) * if k % 3 = 0 then w 2 + w 3 else w 1 + w 2 + w 3)
    by_cases z : k % 3 = 0 <;> simp [ws, Fin.sum_univ_four, z, lift] <;> ring
  have p : 0 < far k ^ 2 + near k ^ 2 * Real.exp x ^ 2 := by positivity
  have s := Real.sqrt_pos.2 p
  --> s : 0 < √(far k ^ 2 + near k ^ 2 * Real.exp x ^ 2)
  constructor
  --> ⊢ 1 / r12 (c, w) ≤ wt k 0 w
  · refine (le_mul_of_one_le_left (one_div_pos.2 (r12_pos _)).le B).trans_eq ?_
    --> ⊢ (∑ e ∈ range (terms k), root k e * Real.exp (2 / (↑(degree k) + 1) * x) ^ e) * √(far k ^ 2 + near k ^ 2 * Real.exp x ^ 2) * (1 / r12 (c, w)) = wt k 0 w
    simp only [wt, T, R, sum_mul]; refine sum_congr rfl fun e _ => ?_
    --> e : ℕ;  x✝ : e ∈ range (terms k)
    --> ⊢ … * … * (1 / (√(far k ^ 2 + near k ^ 2 * Real.exp x ^ 2) * Real.exp y)) = ∑ x_1 ∈ range (0 + 1), weight k 0 e x_1 * (Real.exp (2 / (↑(degree k) + 1) * x) ^ e * (Real.exp x ^ (2 * x_1) * Real.exp ((2 * ↑0 - 1) * y)))
    simp [weight, Real.exp_neg]; /-> ⊢ … * ((Real.exp y)⁻¹ * (√…)⁻¹) = root k e * (… * (Real.exp y)⁻¹) -/ field_simp
  --> ⊢ r12 (c, w) ≤ wt k 1 w
  · refine (le_mul_of_one_le_left (r12_pos _).le B).trans_eq ?_
    --> ⊢ (∑ e ∈ range (terms k), root k e * Real.exp (2 / (↑(degree k) + 1) * x) ^ e) * √(far k ^ 2 + near k ^ 2 * Real.exp x ^ 2) * r12 (c, w) = wt k 1 w
    rw [R, mul_assoc, ← mul_assoc √_, Real.mul_self_sqrt p.le]
    --> ⊢ … * (… * Real.exp y) = wt k 1 w
    simp only [wt, T, sum_mul]; refine sum_congr rfl fun e _ => ?_
    --> e : ℕ;  x✝ : e ∈ range (terms k)
    --> ⊢ … * … = ∑ x_1 ∈ range (1 + 1), weight k 1 e x_1 * (Real.exp (2 / (↑(degree k) + 1) * x) ^ e * (Real.exp x ^ (2 * x_1) * Real.exp ((2 * ↑1 - 1) * y)))
    norm_num [weight, sum_range_succ]; /-> ⊢ … = root k e * far k ^ 2 * (… * Real.exp y) + root k e * near k ^ 2 * (Real.exp (2 / (↑(degree k) + 1) * x) ^ e * (Real.exp x ^ 2 * Real.exp y)) -/ ring

lemma low_modes (h : Facts) : ∃ low : Finset (Fin 4 → ℕ), low.card ≤ m ∧ ∀ v : Fin 4 → ℕ, v 0 < v 1 → v 2 < v 3 → lam v < ceiling → v ∈ low := by
  obtain ⟨-, -, -, -, -, -, -, -, ⟨x, y, c⟩, -⟩ := h
  --> x : ceiling ≤ level (count 6 ^ 2) 1;  y : ceiling ≤ level 1 (count 6 ^ 2)
  --> c : (∑ i ∈ range (count 6), ∑ j ∈ range (count 6), ∑ k ∈ range (count 6), ∑ l ∈ range (count 6), if i < j ∧ k < l ∧ level (i ^ 2 + j ^ 2) (k ^ 2 + l ^ 2) < ceiling then 1 else 0) ≤ m
  exact count_modes level (fun _ _ => by rw [level, boxLength_eq, boxWidth_eq]) x y c

theorem bounds (h : Facts) : Claim lowerBound ∧ ¬Claim upperBound := by
  have : ∀ b, ∃ P F, b < cells → Spec b P F := fun b => by
    --> b : ℕ  ⊢ ∃ P F, b < cells → Spec b P F
    by_cases x : b < cells
    --> x : b < cells
    · obtain ⟨P, F, s⟩ := spec b (n_pos h b) (h.2.2.2.2.2.2.2.2.2.2.2.2.2.1 b x); /-> P F : ℕ → ℕ → T4;  s : Spec b P F -/ exact ⟨P, F, fun _ => s⟩
    --> x : ¬b < cells
    · exact ⟨0, 0, fun y => absurd y x⟩
  choose P F S using this
  --> P F : ℕ → ℕ → ℕ → T4;  S : ∀ b < cells, Spec b (P b) (F b)
  replace S := fun c : Fin 6 => S _ (h.2.1 c c.2).1
  --> S : ∀ (c : Fin 6), Spec (base ↑c) (P (base ↑c)) (F (base ↑c))
  choose! x hx ex using fun c : Fin 6 => (S c).values
  --> x : Fin 6 → ℕ → ℕ → ℕ → ℝ
  --> hx : ∀ (c : Fin 6), ∀ q < 12, ∀ f < m, ∀ g < m, HI (fun w => Dot.ex jac w * (wq (base ↑c) q w * (FF (base ↑c) (F (base ↑c)) (lq q) f w * FF (base ↑c) (F (base ↑c)) (rq q) g w))) (x c q f g)
  --> ex : ∀ (c : Fin 6), ∀ q < 12, ∀ f < m, ∀ g < m, |x c q f g - value (base ↑c) q f g| ≤ tolerance
  obtain ⟨low, card, hlow⟩ := low_modes h
  --> low : Finset (Fin 4 → ℕ);  card : #low ≤ m
  --> hlow : ∀ (v : Fin 4 → ℕ), v 0 < v 1 → v 2 < v 3 → lam v < ceiling → v ∈ low
  obtain ⟨-, -, -, -, -, -, -, -, -, ⟨c0, c1, q0, q1⟩, sl, ⟨sl0, ps⟩, up, -⟩ := id h
  --> c0 : 0 < share;  c1 : share ≤ 1;  q0 : 0 < room + (energy - lowerBound)
  --> q1 : eta * (room + (energy - lowerBound)) ≤ room * (energy - lowerBound)
  --> sl : ∀ h < 2, ∀ f < m, ∀ g < m, ∑ c ∈ range 6, ∑ q ∈ range 12, |multiplier h c q * (sign f c * sign g c)| * tolerance ≤ slack
  --> sl0 : 0 < slack;  ps : psd m fun f g => total 0 f g - if f = g then (↑m + 1) * slack else 0
  --> up : total 1 0 0 + slack < 0
  let D (s : ℕ) (t : Fin m → ℝ) (ω : Ω) := ∑ q ∈ range 12, multiplier s ω.1 q * (wq (base ω.1) q ω.2 * (fld F t (lq q) ω * fld F t (rq q) ω))
  let M (s f g : ℕ) := ∑ c : Fin 6, ∑ q ∈ range 12, multiplier s c q * (sign f c * sign g c) * x c q f g
  have hD : ∀ s t, Integrable (D s t) μ ∧ ∫ ω, D s t ω ∂μ = ∑ f : Fin m, ∑ g : Fin m, t f * t g * M s f g := fun s t => by
    --> s : ℕ;  t : Fin m → ℝ
    --> ⊢ Integrable (D s t) μ ∧ ∫ (ω : Ω), D s t ω ∂μ = ∑ f, ∑ g, t f * t g * M s ↑f ↑g
    have k := fun c : Fin 6 => (HI.sum (s := univ) fun (f : Fin m) _ => HI.sum (s := univ) fun (g : Fin m) _ => (HI.sum (s := range 12) fun q hq =>
      (hx c q (mem_range.1 hq) f f.2 g g.2).smul (multiplier s c q * (sign f c * sign g c))).smul (t f * t g)).congr
      (g := fun w => Dot.ex jac w * D s t (c, w)) (fun w => by
        --> c : Fin 6;  w : W
        --> ⊢ ∑ i, ∑ i_1, t i * t i_1 * ∑ i_2 ∈ range 12, multiplier s (↑c) i_2 * (sign ↑i ↑c * sign ↑i_1 ↑c) * (Dot.ex jac w * (wq (base ↑c) i_2 w * (FF (base ↑c) (F (base ↑c)) (lq i_2) (↑i) w * FF (base ↑c) (F (base ↑c)) (rq i_2) (↑i_1) w))) = Dot.ex jac w * D s t (c, w)
        simp only [D, fld, comb, sum_mul_sum]; simp only [mul_sum]
        rw [sum_comm (s := range 12)]; refine sum_congr rfl fun f _ => ?_
        --> f : Fin m;  x✝ : f ∈ univ  ⊢ (long)
        rw [sum_comm]; exact sum_congr rfl fun q _ => sum_congr rfl fun g _ => by ring) rfl
    --> k : ∀ (c : Fin 6), HI (fun w => Dot.ex jac w * D s t (c, w)) (∑ i, ∑ i_1, t i * t i_1 * ∑ i_2 ∈ range 12, multiplier s (↑c) i_2 * (sign ↑i ↑c * sign ↑i_1 ↑c) * x c i_2 ↑i ↑i_1)
    have i := integrable_μ.2 fun c => (k c).1
    --> i : Integrable (D s t) μ
    refine ⟨i, ?_⟩
    --> ⊢ ∫ (ω : Ω), D s t ω ∂μ = ∑ f, ∑ g, t f * t g * M s ↑f ↑g
    rw [integral_μ i, sum_congr rfl fun c _ => (k c).2, sum_comm]; refine sum_congr rfl fun f _ => ?_
    --> f : Fin m;  x✝ : f ∈ univ
    --> ⊢ ∑ x_1, ∑ i, t f * t i * ∑ i_1 ∈ range 12, multiplier s (↑x_1) i_1 * (sign ↑f ↑x_1 * sign ↑i ↑x_1) * x x_1 i_1 ↑f ↑i = ∑ g, t f * t g * M s ↑f ↑g
    rw [sum_comm]; /-> ⊢ ∑ y, ∑ x_1, t f * t y * ∑ i ∈ range 12, multiplier s (↑x_1) i * (sign ↑f ↑x_1 * sign ↑y ↑x_1) * x x_1 i ↑f ↑y = ∑ g, t f * t g * M s ↑f ↑g -/ exact sum_congr rfl fun g _ => (mul_sum _ _ _).symm
  have hM : ∀ s < 2, ∀ f < m, ∀ g < m, |M s f g - total s f g| ≤ slack := fun s hs f hf g hg => by
    --> s : ℕ;  hs : s < 2;  f : ℕ;  hf : f < m;  g : ℕ;  hg : g < m  ⊢ |M s f g - total s f g| ≤ slack
    refine le_trans ?_ (sl s hs f hf g hg)
    --> ⊢ |M s f g - total s f g| ≤ ∑ c ∈ range 6, ∑ q ∈ range 12, |multiplier s c q * (sign f c * sign g c)| * tolerance
    rw [total, sum_range (n := 6), sum_range (n := 6), ← sum_sub_distrib]
    --> ⊢ |∑ x_1, (∑ q ∈ range 12, multiplier s (↑x_1) q * (sign f ↑x_1 * sign g ↑x_1) * x x_1 q f g - ∑ q ∈ range 12, multiplier s (↑x_1) q * (sign f ↑x_1 * sign g ↑x_1) * value (base ↑x_1) q f g)| ≤ ∑ i, ∑ q ∈ range 12, |multiplier s (↑i) q * (sign f ↑i * sign g ↑i)| * tolerance
    refine (abs_sum_le_sum_abs _ _).trans (sum_le_sum fun c _ => ?_)
    --> c : Fin 6;  x✝ : c ∈ univ
    --> ⊢ |∑ q ∈ range 12, multiplier s (↑c) q * (sign f ↑c * sign g ↑c) * x c q f g - ∑ q ∈ range 12, multiplier s (↑c) q * (sign f ↑c * sign g ↑c) * value (base ↑c) q f g| ≤ ∑ q ∈ range 12, |multiplier s (↑c) q * (sign f ↑c * sign g ↑c)| * tolerance
    rw [← sum_sub_distrib]; refine (abs_sum_le_sum_abs _ _).trans (sum_le_sum fun q hq => ?_)
    --> q : ℕ;  hq : q ∈ range 12
    --> ⊢ |multiplier s (↑c) q * (sign f ↑c * sign g ↑c) * x c q f g - multiplier s (↑c) q * (sign f ↑c * sign g ↑c) * value (base ↑c) q f g| ≤ |multiplier s (↑c) q * (sign f ↑c * sign g ↑c)| * tolerance
    rw [← mul_sub, abs_mul]; /-> ⊢ … * |x c q f g - value (base ↑c) q f g| ≤ |multiplier s (↑c) q * (sign f ↑c * sign g ↑c)| * tolerance -/ exact mul_le_mul_of_nonneg_left (ex c q (mem_range.1 hq) f hf g hg) (abs_nonneg _)
  let T : (Fin m → ℝ) →ₗ[ℝ] H :=
    { toFun := fun t => ⟨(fld F t 8, fun i => fld F t i), fld_adm S h t⟩
      map_add' := fun t u => by ext <;> simp [fld, comb, add_mul, sum_add_distrib]
      map_smul' := fun r t => by ext <;> simp [fld, comb, mul_assoc, mul_sum] }
  have iK := fun t => (kin_int (T t) (T t)).has
  --> iK : ∀ (t : Fin m → ℝ), Has (kin (↑(T t)).2 (↑(T t)).2) (∫ (ω : Ω), kin (↑(T t)).2 (↑(T t)).2 ω ∂μ)
  have iN := fun t => ((adm (T t)).bd.mul (adm (T t)).bd).int.has
  --> iN : ∀ (t : Fin m → ℝ), Has (fun ω => (↑(T t)).1 ω * (↑(T t)).1 ω) (∫ (ω : Ω), (↑(T t)).1 ω * (↑(T t)).1 ω ∂μ)
  have kap : ∀ c : Fin 6, kappa c 0 = κ (idx c 0) ∧ kappa c 1 = κ (idx c 1) ∧ kappa c 2 = κ (idx c 2) ∧ kappa c 3 = κ (idx c 3) :=
    fun c => ⟨kappa_eq c 0, kappa_eq c 1, kappa_eq c 2, kappa_eq c 3⟩
  constructor
  --> ⊢ Claim lowerBound
  · refine lower T low (E₀ := energy) (η := eta) card hlow c0 c1 (quad_of q0 q1) fun t ht => ?_
    --> t : Fin m → ℝ;  ht : t ≠ 0
    --> ⊢ ∃ p k, (Flux p fun ω => k ω + energy * (↑(T t)).1 ω) ∧ Integrable (fun ω => r12 ω * k ω ^ 2) μ ∧ 0 < margin energy eta share ((BK (T t)) (T t)) (pp p) ((BN (T t)) (T t)) (∫ (ω : Ω), k ω * (↑(T t)).1 ω ∂μ) (∫ (ω : Ω), r12 ω * k ω ^ 2 ∂μ)
    have fl := fld_flux S h t
    --> fl : Flux (fun i => fld F t (4 + ↑i)) fun ω => fld F t 9 ω + energy * fld F t 8 ω
    have ik : Integrable (fld F t 9) μ := (fl.int.sub ((fld_bd F t (q := 8) (by decide)).int.const_mul energy)).congr (ae_of_all _ fun ω => by simp)
    have iP := (Bd.sum (s := univ) fun i _ => (Bd.cell fun c => (κ (idx c i))⁻¹).mul (fl.bd i).sq).int.has
    --> iP : Has (fun ω => ∑ i, (κ (idx ω.1 i))⁻¹ * fld F t (4 + ↑i) ω ^ 2) (∫ (ω : Ω), ∑ i, (κ (idx ω.1 i))⁻¹ * fld F t (4 + ↑i) ω ^ 2 ∂μ)
    have J := (((((iK t).smul (1 - 1 / share)).add (iP.smul (-1 / share))).add ((iN t).smul (eta - energy + 2 * energy / share))).add
      (((adm (T t)).bd.mul_int ik).has.smul (2 / share - 2))).add (Has.smul (hD 0 t) (-1))
    obtain ⟨ir, le⟩ := J.above (g := fun ω => r12 ω * fld F t 9 ω ^ 2) (r12_bd.meas.aestronglyMeasurable.mul (ik.1.pow 2))
      (fun ω => mul_nonneg (r12_pos ω).le (sq_nonneg _)) fun ω hω => (mul_le_mul_of_nonneg_right (wt_bounds h ω.1 hω).2 (sq_nonneg _)).trans_eq (by
        --> ω : Ω;  hω : ω.2 ∈ Orth
        --> ⊢ wt (base ↑ω.1) 1 ω.2 * fld F t 9 ω ^ 2 = (1 - 1 / share) * kin (↑(T t)).2 (↑(T t)).2 ω + -1 / share * ∑ i, (κ (idx ω.1 i))⁻¹ * fld F t (4 + ↑i) ω ^ 2 + (eta - energy + 2 * energy / share) * ((↑(T t)).1 ω * (↑(T t)).1 ω) + (2 / share - 2) * (fld F t 9 ω * (↑(T t)).1 ω) + -1 * D 0 t ω
        clear * - kap; simp [D, T, kin, sum_range_succ, Fin.sum_univ_four, multiplier, wq, lq, rq, kap]; ring)
    --> ir : Integrable (fun ω => r12 ω * fld F t 9 ω ^ 2) μ
    --> le : ∫ (ω : Ω), r12 ω * fld F t 9 ω ^ 2 ∂μ ≤ (1 - 1 / share) * ∫ (ω : Ω), kin (↑(T t)).2 (↑(T t)).2 ω ∂μ + -1 / share * ∫ (ω : Ω), ∑ i, (κ (idx ω.1 i))⁻¹ * fld F t (4 + ↑i) ω ^ 2 ∂μ + (eta - energy + 2 * energy / share) * ∫ (ω : Ω), (↑(T t)).1 ω * (↑(T t)).1 ω ∂μ + (2 / share - 2) * ∫ (ω : Ω), fld F t 9 ω * (↑(T t)).1 ω ∂μ + -1 * ∑ f, ∑ g, t f * t g * M 0 ↑f ↑g
    refine ⟨_, _, fl, ir, ?_⟩
    --> ⊢ 0 < margin energy eta share ((BK (T t)) (T t)) (pp fun i => fld F t (4 + ↑i)) ((BN (T t)) (T t)) (∫ (ω : Ω), fld F t 9 ω * (↑(T t)).1 ω ∂μ) (∫ (ω : Ω), r12 ω * fld F t 9 ω ^ 2 ∂μ)
    have := positive_of sl0 (hM 0 (by decide)) ps ht
    --> this : 0 < ∑ f, ∑ g, t f * t g * M 0 ↑f ↑g
    unfold margin pp; rw [BK_eq, BN_eq]; linear_combination le + this
  --> ⊢ ¬Claim upperBound
  · intro c
    --> c : Claim upperBound  ⊢ False
    let t : Fin m → ℝ := Pi.single ⟨0, h.1.1⟩ 1
    have J := (((iK t).smul (-1)).add ((iN t).smul upperBound)).add (hD 1 t)
    --> J : Has (fun ω => -1 * kin (↑(T t)).2 (↑(T t)).2 ω + upperBound * ((↑(T t)).1 ω * (↑(T t)).1 ω) + D 1 t ω) (-1 * ∫ (ω : Ω), kin (↑(T t)).2 (↑(T t)).2 ω ∂μ + upperBound * ∫ (ω : Ω), (↑(T t)).1 ω * (↑(T t)).1 ω ∂μ + ∑ f, ∑ g, t f * t g * M 1 ↑f ↑g)
    obtain ⟨-, le⟩ := J.above (g := fun ω => 1 / r12 ω * (T t).1.1 ω ^ 2) ((adm (T t)).bd.sq.mul_int inv_r12_int).1
      (fun ω => mul_nonneg (one_div_pos.2 (r12_pos ω)).le (sq_nonneg _)) fun ω hω => (mul_le_mul_of_nonneg_right (wt_bounds h ω.1 hω).1 (sq_nonneg _)).trans_eq (by
        --> ω : Ω;  hω : ω.2 ∈ Orth
        --> ⊢ wt (base ↑ω.1) 0 ω.2 * (↑(T t)).1 ω ^ 2 = -1 * kin (↑(T t)).2 (↑(T t)).2 ω + upperBound * ((↑(T t)).1 ω * (↑(T t)).1 ω) + D 1 t ω
        clear * - kap; simp [D, T, kin, sum_range_succ, Fin.sum_univ_four, multiplier, wq, lq, rq, kap]; ring)
    --> le : ∫ (ω : Ω), 1 / r12 ω * (↑(T t)).1 ω ^ 2 ∂μ ≤ -1 * ∫ (ω : Ω), kin (↑(T t)).2 (↑(T t)).2 ω ∂μ + upperBound * ∫ (ω : Ω), (↑(T t)).1 ω * (↑(T t)).1 ω ∂μ + ∑ f, ∑ g, t f * t g * M 1 ↑f ↑g
    have e : ∑ f : Fin m, ∑ g : Fin m, t f * t g * M 1 f g = M 1 0 0 := by simp [t, Pi.single_apply]
    have := of_claim c (T t)
    --> this : upperBound * (BN (T t)) (T t) ≤ (BK (T t)) (T t) + coul (↑(T t)).1
    rw [BK_eq, BN_eq, coul] at this
    --> this : upperBound * ∫ (ω : Ω), (↑(T t)).1 ω * (↑(T t)).1 ω ∂μ ≤ ∫ (ω : Ω), kin (↑(T t)).2 (↑(T t)).2 ω ∂μ + ∫ (ω : Ω), 1 / r12 ω * (↑(T t)).1 ω ^ 2 ∂μ
    linarith [(abs_le.1 (hM 1 (by decide) 0 h.1.1 0 h.1.1)).2]
end Dot
end

theorem main : Facts → Claim (0.51522708046611381089302032840417235432633708) ∧ ¬Claim (0.51522708046611381089302032840417235432645955) := fun h => Dot.bounds h
```
